# BeO at every bond length: bounds proved in Lean

## Problem

I want rigorous lower and upper bounds on the infimum of E(t) over all t > 0, in hartree, where E(t) is the ground-state energy of BeO (12 electrons). Here t is the distance between the two nuclei, in bohr. The Hamiltonian is the nonrelativistic Coulomb one, with point nuclei clamped at each geometry, and the energy includes their repulsion.

## Result

The exact value is between -91.07673 and -89.81716. The bounds differ by 1.4% of the size of the lower one.

## The claim in Lean 4

```lean
import Mathlib

open MeasureTheory

abbrev Space := EuclideanSpace ℝ (Fin 3)

/-- `N` quantum particles: their masses, their potential energy, and a condition on their wave function. -/
structure Particles (N : ℕ) where
  mass : Fin N → ℝ
  potential : (Fin N → Space) → ℝ
  Allowed : ((Fin N → Space) → ℝ) → Prop

def Particles.IsState {N : ℕ} (S : Particles N) (ψ : (Fin N → Space) → ℝ) : Prop :=
  ContDiff ℝ (⊤ : ℕ∞) ψ ∧ HasCompactSupport ψ ∧ S.Allowed ψ ∧ ∫ x, ψ x ^ 2 = 1

noncomputable def kinetic {N : ℕ} (mass : Fin N → ℝ) (ψ : (Fin N → Space) → ℝ)
    (x : Fin N → Space) : ℝ :=
  ∑ i, ∑ k, fderiv ℝ ψ x (Pi.single i (EuclideanSpace.single k 1)) ^ 2 / (2 * mass i)

noncomputable def Particles.energy {N : ℕ} (S : Particles N) (ψ : (Fin N → Space) → ℝ) : ℝ :=
  ∫ x, (kinetic S.mass ψ x + S.potential x * ψ x ^ 2)

noncomputable def Particles.groundEnergy {N : ℕ} (S : Particles N) : ℝ :=
  sInf (S.energy '' {ψ | S.IsState ψ})

/-- The Pauli principle for electrons, of which the first `up` have spin up and the rest spin down. -/
def Pauli {N : ℕ} (up : ℕ) (ψ : (Fin N → Space) → ℝ) : Prop :=
  ∀ i j : Fin N, i ≠ j → (i.val < up ↔ j.val < up) → ∀ x, ψ (x ∘ Equiv.swap i j) = -ψ x

/-- The Coulomb energy of electrons at `x`, among nuclei given as (charge, position). -/
noncomputable def coulomb {N : ℕ} (nuclei : List (ℝ × Space)) (x : Fin N → Space) : ℝ :=
  ∑ i, ((∑ j ∈ Finset.Iio i, 1 / ‖x i - x j‖) - (nuclei.map fun n => n.1 / ‖x i - n.2‖).sum)

/-- The Coulomb repulsion of the nuclei, with each pair counted once. -/
noncomputable def nuclearRepulsion : List (ℝ × Space) → ℝ
  | [] => 0
  | n :: rest => (rest.map fun m => n.1 * m.1 / ‖n.2 - m.2‖).sum + nuclearRepulsion rest

/-- `N` electrons, `up` of them with spin up, among fixed nuclei. -/
noncomputable def molecule (N up : ℕ) (nuclei : List (ℝ × Space)) : Particles N where
  mass _ := 1
  potential x := coulomb nuclei x + nuclearRepulsion nuclei
  Allowed := Pauli up

/-- The same particles, with a further condition on their wave function. -/
def Particles.restrict {N : ℕ} (S : Particles N) (P : ((Fin N → Space) → ℝ) → Prop) : Particles N :=
  { S with Allowed := fun ψ => S.Allowed ψ ∧ P ψ }

/-- The same particles, with `V` added to their potential energy. -/
def Particles.perturb {N : ℕ} (S : Particles N) (V : (Fin N → Space) → ℝ) : Particles N :=
  { S with potential := fun x => S.potential x + V x }

/-- The energy levels, by the min-max principle. They are counted from 0, with multiplicity. -/
noncomputable def Particles.level {N : ℕ} (S : Particles N) (k : ℕ) : ℝ :=
  sInf {E | ∃ ψ : Fin (k + 1) → (Fin N → Space) → ℝ, ∀ c : Fin (k + 1) → ℝ, ∑ a, c a ^ 2 = 1 →
    S.IsState (∑ a, c a • ψ a) ∧ S.energy (∑ a, c a • ψ a) ≤ E}

noncomputable def mean {N : ℕ} (f ψ : (Fin N → Space) → ℝ) : ℝ :=
  ∫ x, f x * ψ x ^ 2

/-- The value of `A` in the ground state, or its least value if there are several: the lower limit of
`A ψ` as the energy of `ψ` tends to the lowest. -/
noncomputable def Particles.groundValue {N : ℕ} (S : Particles N) (A : ((Fin N → Space) → ℝ) → ℝ) : ℝ :=
  sSup {a | ∃ ε > 0, ∀ ψ, S.IsState ψ → S.energy ψ ≤ S.groundEnergy + ε → a ≤ A ψ}

noncomputable def curve (t : ℝ) : ℝ :=
  (molecule 12 6 [(8, !₂[0, 0, 0]), (4, !₂[0, 0, t])]).groundEnergy

noncomputable def quantity : ℝ :=
  sInf (curve '' Set.Ioi 0)

def Claim (bound : ℝ) : Prop :=
  bound ≤ quantity
```

## Numerical facts

These assertions were checked in ball arithmetic. The proof assumes them, as the proposition `Facts` about exact real numbers, with their definitions in the namespace `Numerics`. A body of `...` stands for an array in the certificate.

```python
# Left out here: 87 repetitive lines, which define qm_gauss_derivative, qm_gauss_coefficient, qm_boys_down, qm_hermite_coulomb, qm_expansion, qm_product, qm_overlap, qm_slopes, qm_triple, qm_cell, qm_below_gaussian, qm_below_shell and more.

def mgo(n: Nat, i: Real, P: Real, h: Real, a: Real, b: Real) -> Real:
    return b if n == 0 else mgo(n - 1, i + h, P, h, b, P * b + i * a)
def mom(k: Nat, P: Real, h: Real) -> Real:
    return 1 if k == 0 else mgo(k - 1, h, P, h, 1, P)
@table(24, 24)
def cho(n: Nat, k: Nat) -> Real:
    return choose(n, k)
@table(40)
def fac(n: Nat) -> Real:
    return factorial(n)
def int1(a: Real, b: Real, n: Nat, k: Nat) -> Real:
    v = 1 / a
    P = b * v
    return pi * fac(n) * v ** (n + 1) * (sqrt(pi * v) * exp(b * P) * mom(k, P, v * 0.5))
def int2(d: Nat, c: Real, a: Real, b: Real, n: Nat, k: Nat, A: Real, B: Real, N: Nat, K: Nat) -> Real:
    V = 1 / (A + c)
    l = c * V
    v = 1 / (a + A * l)
    f = b + B * l
    P = f * v
    Q = B * V
    h = v * 0.5
    H = V * 0.5
    w = v * V
    return w * sqrt(w) * exp(f * P + B * Q) * sum(cho(N, i) * cho(N + d, i) * fac(i) * fac(n + (N - i) + d) * l ** (2 * (N - i) + d) * V ** i * v ** (n + (N - i) + d) for i in range(N + 1)) * sum(cho(K, j) * l ** j * mom(K - j, Q, H) * mom(k + j, P, h) for j in range(K + 1))

def gn(l: Nat) -> Nat: ...
def gc(l: Nat, j: Nat) -> Real: ...
def ga0(l: Nat, j: Nat) -> Real: ...
def ga(l: Nat, j: Nat) -> Real:
    return abs(ga0(l, j))
def kk(j: Nat) -> Real: ...
def ks(j: Nat) -> Real: ...
def cq(A: Nat, i: Nat) -> Real: ...
def cw(i: Nat) -> Real: ...
def mesh(c: Nat, i: Nat) -> Real: ...
def nmesh(c: Nat) -> Nat: ...
def cst(i: Nat) -> Real: ...
def Kc(v: Real, r: Real) -> Real:
    return sum(kk(j) / sqrt(ks(j) + v) ** 3 * exp(-(1 / (ks(j) + v)) * r ** 2) for j in range(16))
def Ec(A: Nat, C: Nat, r: Real) -> Real:
    return sum(cq(A, i) * cq(C, j) * Kc(cw(i) + cw(j), r) for i in range(3) for j in range(3))
def bg(c: Real, a: Real, n: Nat, r: Real, R: Real, k: Nat) -> Real:
    return (c if k == 0 else 0) if a == 0 else qm_below_gaussian(c, a, n, r, R, k)
def bK(q: Real, v: Real, r: Real, R: Real, k: Nat) -> Real:
    return sum(bg(q * (kk(j) / sqrt(ks(j) + v) ** 3), 1 / (ks(j) + v), 7, r, R, k) for j in range(16))
def bG(q: Real, l: Nat, r: Real, R: Real, k: Nat) -> Real:
    return sum(bg(q * gc(l, j), ga(l, j), 7, r, R, k) for j in range(gn(l)))
def bX(o: Nat, r: Real, R: Real, k: Nat) -> Real:
    return sum(bK(cq(o, i), cw(i), r, R, k) for i in range(3)) if o < 2 else bK(-1, 0, r, R, k) if o == 2 else sum(bK(-(cq(0, i) * cq(1, j)), cw(i) + cw(j), r, R, k) for i in range(3) for j in range(3)) if o == 3 else bG(0, 12, r, R, k) if o == 4 else sum(bg(gc(2 * (o - 5), i) * gc(2 * (o - 5) + 1, j), ga(2 * (o - 5), i) + ga(2 * (o - 5) + 1, j), 7, r, R, k) for i in range(gn(2 * (o - 5))) for j in range(gn(2 * (o - 5) + 1)))
def bA(a: Nat, b: Nat, o: Nat, y: Real, z: Real, r: Real, R: Real, k: Nat) -> Real:
    return bG(1, a, r, R, k) + bG(-1, b, r, R, k) + bX(o, r, R, k) + qm_below_poles(y, z, 7, r, R, k)
def rok(c: Nat, a: Nat, b: Nat, o: Nat, y: Real, z: Real, r0: Real, L: Real) -> Nat:
    return 1 if 0 < nmesh(c) and mesh(c, 0) <= r0 and 0 <= mesh(c, 0) and mesh(c, nmesh(c)) == 0 and (0 < y or y == 0 and 0 <= z) and all(L <= bA(a, b, o, y, z, mesh(c, i), mesh(c, i + 1), 0) + sum(min(0, bA(a, b, o, y, z, mesh(c, i), mesh(c, i + 1), k + 1)) for k in range(7)) for i in range(nmesh(c))) else 0
def th(p: Nat) -> Real:
    return 0.66 if p == 0 else 0.33997 if p == 1 else 0.00007 if p == 4 else 0.9999
def ka(p: Nat) -> Real: ...
def la(p: Nat) -> Real: ...
def cm(i: Nat) -> Real: ...
def ncm() -> Nat: ...
def rB1(p: Nat, l: Nat, i: Nat) -> Real: ...
def rBs(p: Nat, l: Nat, i: Nat) -> Nat: ...
def rBd(p: Nat, l: Nat, i: Nat) -> Real: ...
def rB0(p: Nat, l: Nat, i: Nat) -> Real:
    return rBd(p, l, i) if rBs(p, l, i) == 0 else rB1(p, l, i - 1)
def nnd(p: Nat, l: Nat) -> Nat: ...
def node(p: Nat, l: Nat, k: Nat) -> Nat: ...
def vlow(p: Nat, r: Real, R: Real) -> Real:
    return (ka(p) + (bG(-la(p), 2 * p, r, R, 0) + sum(min(0, bG(-la(p), 2 * p, r, R, k + 1)) for k in range(7)))) / th(p)
@table(5, ncm())
def vl(p: Nat, i: Nat) -> Real:
    return vlow(p, cm(i), cm(i + 1))
def ric(a: Real, b: Real, x: Real, y: Real, v: Real) -> Real:
    return max(x + x ** 2, y + y ** 2) + max(a * ((y - x) / (b - a)), b * ((y - x) / (b - a))) - 2 * min(a ** 2 * v, b ** 2 * v)
assert all(0 <= kk(j) and 0 < ks(j) for j in range(16)) and all(0 <= cw(i) for i in range(3)) and gn(12) == 0 and gn(15) == 1 and gc(15, 0) == 1 and ga(15, 0) == 0
assert all(rok(p, 2 * p, 12, 4, 0, 0, 0, 0.0001) == 1 and rok(6 + p, 12, 12, p + 5, 0, 0, 0, 1) == 1 for p in range(6))
assert rok(12, 0, 12, 0, 0.0000016, -8, 0, 0.0625) == 1 and rok(13, 2, 12, 1, 0.0000008, -4, 0, 0.0625) == 1 and rok(14, 12, 10, 2, 0, 1, 0, -0.002) == 1
assert cm(0) == 0 and all(0 <= cm(i) and cm(i) < cm(i + 1) for i in range(ncm())) and 0 <= cm(ncm())
assert all(1 < la(p) and nnd(p, 4) == 0 and 0 <= vlow(p, cm(ncm()), 0) and all(0 <= rB0(p, l, ncm()) and all(ric(cm(i), cm(i + 1), rB0(p, l, i), rB1(p, l, i), vl(p, i)) <= real(l) * (real(l) + 1) and (rB0(p, l, i + 1) <= rB1(p, l, i) or sum(1 if node(p, l, k) == i + 1 else 0 for k in range(nnd(p, l))) != 0) for i in range(ncm())) for l in range(5)) for p in range(5))

def e00() -> Real:
    return 1.5 - 0.132 - 6 * Kc(0, 0) - (Ec(0, 0, 0) + Ec(1, 1, 0)) / 2
assert 0 < cst(4) and cst(4) < cst(5) and cst(5) < cst(6) and cst(8) * (cst(5) - cst(4)) >= pi / 2 and cst(8) ** 2 / 2 <= cst(7)
assert rok(15, 12, 2, 4, 0, 0, cst(6) - cst(4), -cst(0)) == 1 and rok(16, 12, 2, 4, 0, 0, cst(6) - cst(5), -cst(1)) == 1 and rok(17, 12, 0, 4, 0, 0, cst(5), -cst(2)) == 1 and rok(18, 12, 0, 4, 0, 0, cst(4), -cst(3)) == 1
assert rok(19, 4, 0, 4, 0, 0, 0, cst(0)) == 1 and rok(20, 4, 0, 4, 0, 0, cst(4), cst(1) + cst(7)) == 1 and rok(21, 6, 2, 4, 0, 0, 0, cst(2)) == 1 and rok(22, 6, 2, 4, 0, 0, cst(6) - cst(5), cst(3) + cst(7)) == 1
assert rok(23, 12, 12, 3, 0, 32, cst(6), -0.004) == 1 and rok(4, 8, 12, 4, 0, 0, 0, 0.0039) == 1 and ka(3) == ka(2)

def ML(l: Nat, z: Real, a: Real, b: Real, n: Nat, k: Nat) -> Real:
    return sum(gc(l, j) * exp(-ga(l, j) * z ** 2) * int1(a + ga(l, j), b + ga(l, j) * z, n, k) for j in range(gn(l)))
def shn(s: Nat, n: Nat) -> Nat:
    return n - 1 if s == 0 else n + 1 if s == 1 else n
def shk(s: Nat, k: Nat) -> Nat:
    return k - 2 if s == 3 else k - 1 if s == 4 else k + 1 if s == 5 else k + 2 if s == 6 else k
def lc(s: Nat, m: Nat, a: Real, b: Real, n: Nat, k: Nat) -> Real:
    return -2 * real(n * (n + m)) if s == 0 else a * (2 * (2 * n + m + k) + 3) - 2 * b ** 2 if s == 2 else -real(k * (k - 1)) / 2 if s == 3 else -2 * b * k if s == 4 else 4 * a * b if s == 5 else -2 * a ** 2

def NG() -> Nat: ...
def tt(g: Nat) -> Real: ...
def lev(g: Nat) -> Nat: ...
def nm(g: Nat, m: Nat) -> Nat: ...
def mo(l: Nat, f: Nat, i: Nat) -> Nat: ...
def cnt(l: Nat, m: Nat) -> Nat: ...
def l1(l: Nat, s: Nat, n: Nat, k: Nat) -> Nat: ...
def lko(l: Nat, n: Nat, k: Nat, s: Nat, t: Nat) -> Nat: ...
def lkb(l: Nat, c: Nat, s: Nat, t: Nat) -> Nat: ...
def lk(l: Nat, n: Nat, k: Nat, s: Nat, t: Nat) -> Nat:
    return lko(l, n, k, s, t) // 2 + lkb(l, lko(l, n, k, s, t) % 2, s, t)
def fd(g: Nat, m: Nat, a: Nat, i: Nat) -> Real: ...
def npr(g: Nat, d: Nat) -> Nat: ...
def pr(g: Nat, d: Nat, f: Nat, x: Nat) -> Nat: ...
def rp(g: Nat, d: Nat, p: Nat, r: Nat) -> Nat: ...
def kl(g: Nat) -> Nat:
    return 11 if g + 1 < NG() else 14
def fA(l: Nat, i: Nat) -> Nat:
    return max(1, mo(l, 0, i))
def ma(l: Nat, i: Nat) -> Real:
    return real(fA(l, i)) / 4096
def mb(g: Nat, l: Nat, i: Nat) -> Real:
    return real(mo(l, 1, i)) / 4096 * tt(g)
def mn(l: Nat, i: Nat) -> Nat:
    return mo(l, 2, i)
def mk(l: Nat, i: Nat) -> Nat:
    return mo(l, 3, i)
def ms(l: Nat, i: Nat) -> Nat:
    return mo(l, 4, i)
def ol(g: Nat) -> Nat:
    return 4 * lev(g)
def no(g: Nat, m: Nat) -> Nat:
    return cnt(ol(g), m + 4)
def nq(g: Nat, d: Nat) -> Nat:
    return cnt(ol(g) + 1, d + 4)
def ps(l: Nat, e: Nat, i: Nat, j: Nat) -> Nat:
    return lk(l // 2, mn(l, i) + mn(l, j) + e, mk(l, i) + mk(l, j), max(ms(l, i), ms(l, j)), min(ms(l, i), ms(l, j)))
def jf(l: Nat, e: Nat, u: Nat, i: Nat) -> Nat:
    return l1(l // 2, ms(l + 1, u) - ms(l, i), mn(l + 1, u) - mn(l, i) - e, mk(l + 1, u) - mk(l, i))
def same(l: Nat, u: Nat, a: Nat, b: Nat, n: Nat, k: Nat) -> Nat:
    return 1 if fA(l, u) == a and mo(l, 1, u) == b and mn(l, u) == n and mk(l, u) == k else 0
def isp(l: Nat, e: Nat, i: Nat, j: Nat) -> Nat:
    return same(l + 1, ps(l, e, i, j), fA(l, i) + fA(l, j), mo(l, 1, i) + mo(l, 1, j), mn(l, i) + mn(l, j) + e, mk(l, i) + mk(l, j))
def ce(g: Nat, l: Nat, i: Nat) -> Real:
    return 0 if mo(l, 1, i) == 0 else tt(g)
def up(l: Nat, i: Nat, k: Nat) -> Nat:
    return l1(l // 2, ms(l, i), mn(l, i), mk(l, i) + k)
def bsh(g: Nat, l: Nat, i: Nat, k: Nat) -> Real:
    return cho(mk(l, i) + k, k) * (-ce(g, l, i)) ** k * exp(-ma(l, i) * ce(g, l, i) ** 2)
def C0_f(g: Nat, m: Nat, A: Nat, i: Nat, j: Nat) -> Real:
    return sum(bsh(g, ol(g), j, k) * fd(g, m, i, up(ol(g), j, k)) if up(ol(g), j, k) < no(g, m) else 0 for k in range(7)) if j < no(g, m) else 0
@table(16 * NG())
def C0_h(B: Nat) -> Nat:
    g = B // 16
    m = B // 2 % 8
    A = B % 2
    return (40) if m < 4 and A == 0 else 0
@table(16 * NG())
def C0_w(B: Nat) -> Nat:
    g = B // 16
    m = B // 2 % 8
    A = B % 2
    return (70) if m < 4 and A == 0 else 0
@table(16 * NG() + 1)
def C0_o(B: Nat) -> Nat:
    return sum((C0_h(b) * C0_w(b) + 255) // 256 * 256 for b in range(B))
@table(C0_o(16 * NG()) // 256)
def C0_k(x: Nat) -> Nat:
    return sum(1 if C0_o(b + 1) <= x * 256 else 0 for b in range(16 * NG()))
@table(C0_o(16 * NG()))
def C0_t(x: Nat) -> Real:
    B = C0_k(x // 256)
    y = x - C0_o(B)
    return C0_f(B // 16, B // 2 % 8, B % 2, y // C0_w(B), y % C0_w(B)) if y // C0_w(B) < C0_h(B) else 0
def C0(g: Nat, m: Nat, A: Nat, i: Nat, j: Nat) -> Real:
    B = g * 16 + m * 2 + A
    x = C0_o(B) + (i * C0_w(B) + j)
    return C0_t(x) if m < 8 and A < 2 and j < C0_w(B) and i < C0_h(B) and C0_k(x // 256) == B else C0_f(g, m, A, i, j)
def S0_f(g: Nat, m: Nat, A: Nat, i: Nat, j: Nat) -> Real:
    return ML(15, 0, ma(ol(g), i) + ma(ol(g), j), mb(g, ol(g), i) + mb(g, ol(g), j), mn(ol(g), i) + mn(ol(g), j) + m, mk(ol(g), i) + mk(ol(g), j))
@table(16 * NG())
def S0_h(B: Nat) -> Nat:
    g = B // 16
    m = B // 2 % 8
    A = B % 2
    return (no(g, m)) if m < 4 and A == 0 else 0
@table(16 * NG())
def S0_w(B: Nat) -> Nat:
    g = B // 16
    m = B // 2 % 8
    A = B % 2
    return (no(g, m)) if m < 4 and A == 0 else 0
@table(16 * NG() + 1)
def S0_o(B: Nat) -> Nat:
    return sum((S0_h(b) * S0_w(b) + 255) // 256 * 256 for b in range(B))
@table(S0_o(16 * NG()) // 256)
def S0_k(x: Nat) -> Nat:
    return sum(1 if S0_o(b + 1) <= x * 256 else 0 for b in range(16 * NG()))
@table(S0_o(16 * NG()))
def S0_t(x: Nat) -> Real:
    B = S0_k(x // 256)
    y = x - S0_o(B)
    return S0_f(B // 16, B // 2 % 8, B % 2, y // S0_w(B), y % S0_w(B)) if y // S0_w(B) < S0_h(B) else 0
def S0(g: Nat, m: Nat, A: Nat, i: Nat, j: Nat) -> Real:
    B = g * 16 + m * 2 + A
    x = S0_o(B) + (i * S0_w(B) + j)
    return S0_t(x) if m < 8 and A < 2 and j < S0_w(B) and i < S0_h(B) and S0_k(x // 256) == B else S0_f(g, m, A, i, j)
def SC_f(g: Nat, m: Nat, A: Nat, i: Nat, j: Nat) -> Real:
    return sum(S0(g, m, 0, j, q) * C0(g, m, 0, i, q) for q in range(no(g, m)))
@table(16 * NG())
def SC_h(B: Nat) -> Nat:
    g = B // 16
    m = B // 2 % 8
    A = B % 2
    return (40) if m < 4 and A == 0 else 0
@table(16 * NG())
def SC_w(B: Nat) -> Nat:
    g = B // 16
    m = B // 2 % 8
    A = B % 2
    return (no(g, m)) if m < 4 and A == 0 else 0
@table(16 * NG() + 1)
def SC_o(B: Nat) -> Nat:
    return sum((SC_h(b) * SC_w(b) + 255) // 256 * 256 for b in range(B))
@table(SC_o(16 * NG()) // 256)
def SC_k(x: Nat) -> Nat:
    return sum(1 if SC_o(b + 1) <= x * 256 else 0 for b in range(16 * NG()))
@table(SC_o(16 * NG()))
def SC_t(x: Nat) -> Real:
    B = SC_k(x // 256)
    y = x - SC_o(B)
    return SC_f(B // 16, B // 2 % 8, B % 2, y // SC_w(B), y % SC_w(B)) if y // SC_w(B) < SC_h(B) else 0
def SC(g: Nat, m: Nat, A: Nat, i: Nat, j: Nat) -> Real:
    B = g * 16 + m * 2 + A
    x = SC_o(B) + (i * SC_w(B) + j)
    return SC_t(x) if m < 8 and A < 2 and j < SC_w(B) and i < SC_h(B) and SC_k(x // 256) == B else SC_f(g, m, A, i, j)
@table(NG(), 4, 40, 40)
def GW(g: Nat, m: Nat, i: Nat, j: Nat) -> Real:
    return sum(C0(g, m, 0, j, p) * SC(g, m, 0, i, p) for p in range(no(g, m))) - sum(GW(g, m, k, j) * GW(g, m, k, i) / GW(g, m, k, k) for k in range(i))
@table(NG(), 4, 40, 70)
def FC(g: Nat, m: Nat, i: Nat, p: Nat) -> Real:
    return (C0(g, m, 0, i, p) - sum(GW(g, m, k, i) / sqrt(GW(g, m, k, k)) * FC(g, m, k, p) for k in range(i))) / sqrt(GW(g, m, i, i))
assert all(0 < GW(g, m, i, i) for g in range(NG()) for m in range(4) for i in range(nm(g, m)))
def dd(m: Nat, n: Nat) -> Nat:
    return (m - n) + (n - m)
def pok(g: Nat, d: Nat, m: Nat, n: Nat) -> Nat:
    return 1 if all(isp(ol(g), (m + n - d) // 2, i, j) == 1 and ps(ol(g), (m + n - d) // 2, i, j) < nq(g, d) and jf(ol(g), (m + n - d) // 2, ps(ol(g), (m + n - d) // 2, i, j), i) == j for i in range(no(g, m)) for j in range(no(g, n))) and all(pr(g, d, 0, rp(g, d, 4 * a + m, 4 * b + n)) == 4 * a + m and pr(g, d, 1, rp(g, d, 4 * a + m, 4 * b + n)) == 4 * b + n or pr(g, d, 1, rp(g, d, 4 * a + m, 4 * b + n)) == 4 * a + m and pr(g, d, 0, rp(g, d, 4 * a + m, 4 * b + n)) == 4 * b + n for a in range(nm(g, m)) for b in range(nm(g, n))) else 0
assert all(pok(g, dd(m, n), m, n) == 1 and pok(g, m + n, m, n) == 1 for g in range(NG()) for m in range(4) for n in range(4))
def den(g: Nat, e: Nat, m: Nat, a: Nat, n: Nat, b: Nat, u: Nat) -> Real:
    return sum(FC(g, m, a, i) * FC(g, n, b, jf(ol(g), e, u, i)) if jf(ol(g), e, u, i) < no(g, n) and ps(ol(g), e, i, jf(ol(g), e, u, i)) == u else 0 for i in range(no(g, m)))
def Dm_f(g: Nat, m: Nat, A: Nat, i: Nat, j: Nat) -> Real:
    return den(g, (pr(g, m, 0, i) % 4 + pr(g, m, 1, i) % 4 - m) // 2, pr(g, m, 0, i) % 4, pr(g, m, 0, i) // 4, pr(g, m, 1, i) % 4, pr(g, m, 1, i) // 4, j)
@table(16 * NG())
def Dm_h(B: Nat) -> Nat:
    g = B // 16
    m = B // 2 % 8
    A = B % 2
    return (npr(g, m)) if m < 7 and A == 0 else 0
@table(16 * NG())
def Dm_w(B: Nat) -> Nat:
    g = B // 16
    m = B // 2 % 8
    A = B % 2
    return (nq(g, m)) if m < 7 and A == 0 else 0
@table(16 * NG() + 1)
def Dm_o(B: Nat) -> Nat:
    return sum((Dm_h(b) * Dm_w(b) + 255) // 256 * 256 for b in range(B))
@table(Dm_o(16 * NG()) // 256)
def Dm_k(x: Nat) -> Nat:
    return sum(1 if Dm_o(b + 1) <= x * 256 else 0 for b in range(16 * NG()))
@table(Dm_o(16 * NG()))
def Dm_t(x: Nat) -> Real:
    B = Dm_k(x // 256)
    y = x - Dm_o(B)
    return Dm_f(B // 16, B // 2 % 8, B % 2, y // Dm_w(B), y % Dm_w(B)) if y // Dm_w(B) < Dm_h(B) else 0
def Dm(g: Nat, m: Nat, A: Nat, i: Nat, j: Nat) -> Real:
    B = g * 16 + m * 2 + A
    x = Dm_o(B) + (i * Dm_w(B) + j)
    return Dm_t(x) if m < 8 and A < 2 and j < Dm_w(B) and i < Dm_h(B) and Dm_k(x // 256) == B else Dm_f(g, m, A, i, j)
def Dm_b(g: Nat, m: Nat, A: Nat, i: Nat) -> Nat:
    return Dm_o(g * 16 + m * 2 + A) + i * Dm_w(g * 16 + m * 2 + A)
def Dm_r(g: Nat, m: Nat, A: Nat, i: Nat, n: Nat) -> Nat:
    return 1 if m < 8 and A < 2 and n <= Dm_w(g * 16 + m * 2 + A) and i < Dm_h(g * 16 + m * 2 + A) and all(Dm_k(Dm_b(g, m, A, i) // 256 + c) == g * 16 + m * 2 + A for c in range((Dm_b(g, m, A, i) + n - 1) // 256 + 1 - Dm_b(g, m, A, i) // 256)) else 0
def eri(l: Nat, d: Nat, a: Real, b: Real, n: Nat, k: Nat, A: Real, B: Real, N: Nat, K: Nat) -> Real:
    return pi ** 3 * sum(gc(l, j) * int2(d, ga(l, j), a, b, n, k, A, B, N, K) for j in range(gn(l)))
def E0_f(g: Nat, m: Nat, A: Nat, i: Nat, j: Nat) -> Real:
    return eri(kl(g), m, ma(ol(g) + 1, i), mb(g, ol(g) + 1, i), mn(ol(g) + 1, i), mk(ol(g) + 1, i), ma(ol(g) + 1, j), mb(g, ol(g) + 1, j), mn(ol(g) + 1, j), mk(ol(g) + 1, j)) if j <= i else 0
@table(16 * NG())
def E0_h(B: Nat) -> Nat:
    g = B // 16
    m = B // 2 % 8
    A = B % 2
    return (nq(g, m)) if m < 7 and A == 0 and 0 < npr(g, m) else 0
@table(16 * NG())
def E0_w(B: Nat) -> Nat:
    g = B // 16
    m = B // 2 % 8
    A = B % 2
    return (nq(g, m)) if m < 7 and A == 0 and 0 < npr(g, m) else 0
@table(16 * NG() + 1)
def E0_o(B: Nat) -> Nat:
    return sum((E0_h(b) * E0_w(b) + 255) // 256 * 256 for b in range(B))
@table(E0_o(16 * NG()) // 256)
def E0_k(x: Nat) -> Nat:
    return sum(1 if E0_o(b + 1) <= x * 256 else 0 for b in range(16 * NG()))
@table(E0_o(16 * NG()))
def E0_t(x: Nat) -> Real:
    B = E0_k(x // 256)
    y = x - E0_o(B)
    return E0_f(B // 16, B // 2 % 8, B % 2, y // E0_w(B), y % E0_w(B)) if y // E0_w(B) < E0_h(B) else 0
def E0(g: Nat, m: Nat, A: Nat, i: Nat, j: Nat) -> Real:
    B = g * 16 + m * 2 + A
    x = E0_o(B) + (i * E0_w(B) + j)
    return E0_t(x) if m < 8 and A < 2 and j < E0_w(B) and i < E0_h(B) and E0_k(x // 256) == B else E0_f(g, m, A, i, j)
def Es_f(g: Nat, m: Nat, A: Nat, i: Nat, j: Nat) -> Real:
    return E0(g, m, 0, max(i, j), min(i, j))
@table(16 * NG())
def Es_h(B: Nat) -> Nat:
    g = B // 16
    m = B // 2 % 8
    A = B % 2
    return (nq(g, m)) if m < 7 and A == 0 and 0 < npr(g, m) else 0
@table(16 * NG())
def Es_w(B: Nat) -> Nat:
    g = B // 16
    m = B // 2 % 8
    A = B % 2
    return (nq(g, m)) if m < 7 and A == 0 and 0 < npr(g, m) else 0
@table(16 * NG() + 1)
def Es_o(B: Nat) -> Nat:
    return sum((Es_h(b) * Es_w(b) + 255) // 256 * 256 for b in range(B))
@table(Es_o(16 * NG()) // 256)
def Es_k(x: Nat) -> Nat:
    return sum(1 if Es_o(b + 1) <= x * 256 else 0 for b in range(16 * NG()))
@table(Es_o(16 * NG()))
def Es_t(x: Nat) -> Real:
    B = Es_k(x // 256)
    y = x - Es_o(B)
    return Es_f(B // 16, B // 2 % 8, B % 2, y // Es_w(B), y % Es_w(B)) if y // Es_w(B) < Es_h(B) else 0
def Es(g: Nat, m: Nat, A: Nat, i: Nat, j: Nat) -> Real:
    B = g * 16 + m * 2 + A
    x = Es_o(B) + (i * Es_w(B) + j)
    return Es_t(x) if m < 8 and A < 2 and j < Es_w(B) and i < Es_h(B) and Es_k(x // 256) == B else Es_f(g, m, A, i, j)
def Es_b(g: Nat, m: Nat, A: Nat, i: Nat) -> Nat:
    return Es_o(g * 16 + m * 2 + A) + i * Es_w(g * 16 + m * 2 + A)
def Es_r(g: Nat, m: Nat, A: Nat, i: Nat, n: Nat) -> Nat:
    return 1 if m < 8 and A < 2 and n <= Es_w(g * 16 + m * 2 + A) and i < Es_h(g * 16 + m * 2 + A) and all(Es_k(Es_b(g, m, A, i) // 256 + c) == g * 16 + m * 2 + A for c in range((Es_b(g, m, A, i) + n - 1) // 256 + 1 - Es_b(g, m, A, i) // 256)) else 0
def dDmEs(g: Nat, m: Nat, A: Nat, i: Nat, j: Nat, n: Nat) -> Real:
    x = Dm_b(g, m, A, i)
    y = Es_b(g, m, A, j)
    return sum(Dm_t(x + l) * Es_t(y + l) for l in range(n)) if Dm_r(g, m, A, i, n) == 1 and Es_r(g, m, A, j, n) == 1 else sum(Dm(g, m, A, i, l) * Es(g, m, A, j, l) for l in range(n))
def E1_f(g: Nat, m: Nat, A: Nat, i: Nat, j: Nat) -> Real:
    return dDmEs(g, m, 0, i, j, nq(g, m))
@table(16 * NG())
def E1_h(B: Nat) -> Nat:
    g = B // 16
    m = B // 2 % 8
    A = B % 2
    return (npr(g, m)) if m < 7 and A == 0 else 0
@table(16 * NG())
def E1_w(B: Nat) -> Nat:
    g = B // 16
    m = B // 2 % 8
    A = B % 2
    return (nq(g, m)) if m < 7 and A == 0 else 0
@table(16 * NG() + 1)
def E1_o(B: Nat) -> Nat:
    return sum((E1_h(b) * E1_w(b) + 255) // 256 * 256 for b in range(B))
@table(E1_o(16 * NG()) // 256)
def E1_k(x: Nat) -> Nat:
    return sum(1 if E1_o(b + 1) <= x * 256 else 0 for b in range(16 * NG()))
@table(E1_o(16 * NG()))
def E1_t(x: Nat) -> Real:
    B = E1_k(x // 256)
    y = x - E1_o(B)
    return E1_f(B // 16, B // 2 % 8, B % 2, y // E1_w(B), y % E1_w(B)) if y // E1_w(B) < E1_h(B) else 0
def E1(g: Nat, m: Nat, A: Nat, i: Nat, j: Nat) -> Real:
    B = g * 16 + m * 2 + A
    x = E1_o(B) + (i * E1_w(B) + j)
    return E1_t(x) if m < 8 and A < 2 and j < E1_w(B) and i < E1_h(B) and E1_k(x // 256) == B else E1_f(g, m, A, i, j)
def E1_b(g: Nat, m: Nat, A: Nat, i: Nat) -> Nat:
    return E1_o(g * 16 + m * 2 + A) + i * E1_w(g * 16 + m * 2 + A)
def E1_r(g: Nat, m: Nat, A: Nat, i: Nat, n: Nat) -> Nat:
    return 1 if m < 8 and A < 2 and n <= E1_w(g * 16 + m * 2 + A) and i < E1_h(g * 16 + m * 2 + A) and all(E1_k(E1_b(g, m, A, i) // 256 + c) == g * 16 + m * 2 + A for c in range((E1_b(g, m, A, i) + n - 1) // 256 + 1 - E1_b(g, m, A, i) // 256)) else 0
def dDmE1(g: Nat, m: Nat, A: Nat, i: Nat, j: Nat, n: Nat) -> Real:
    x = Dm_b(g, m, A, i)
    y = E1_b(g, m, A, j)
    return sum(Dm_t(x + l) * E1_t(y + l) for l in range(n)) if Dm_r(g, m, A, i, n) == 1 and E1_r(g, m, A, j, n) == 1 else sum(Dm(g, m, A, i, l) * E1(g, m, A, j, l) for l in range(n))
def E2_f(g: Nat, m: Nat, A: Nat, i: Nat, j: Nat) -> Real:
    return dDmE1(g, m, 0, j, i, nq(g, m)) if j <= i else 0
@table(16 * NG())
def E2_h(B: Nat) -> Nat:
    g = B // 16
    m = B // 2 % 8
    A = B % 2
    return (npr(g, m)) if m < 7 and A == 0 else 0
@table(16 * NG())
def E2_w(B: Nat) -> Nat:
    g = B // 16
    m = B // 2 % 8
    A = B % 2
    return (npr(g, m)) if m < 7 and A == 0 else 0
@table(16 * NG() + 1)
def E2_o(B: Nat) -> Nat:
    return sum((E2_h(b) * E2_w(b) + 255) // 256 * 256 for b in range(B))
@table(E2_o(16 * NG()) // 256)
def E2_k(x: Nat) -> Nat:
    return sum(1 if E2_o(b + 1) <= x * 256 else 0 for b in range(16 * NG()))
@table(E2_o(16 * NG()))
def E2_t(x: Nat) -> Real:
    B = E2_k(x // 256)
    y = x - E2_o(B)
    return E2_f(B // 16, B // 2 % 8, B % 2, y // E2_w(B), y % E2_w(B)) if y // E2_w(B) < E2_h(B) else 0
def E2(g: Nat, m: Nat, A: Nat, i: Nat, j: Nat) -> Real:
    B = g * 16 + m * 2 + A
    x = E2_o(B) + (i * E2_w(B) + j)
    return E2_t(x) if m < 8 and A < 2 and j < E2_w(B) and i < E2_h(B) and E2_k(x // 256) == B else E2_f(g, m, A, i, j)
def am(c: Nat) -> Nat:
    return dd(c, 3)
def rc(p: Nat) -> Nat:
    return 4 * (p // 7) + am(p % 7)
def bar(p: Nat) -> Nat:
    return 7 * (p // 7) + (6 - p % 7)
def E3(g: Nat, d: Nat, x: Nat, y: Nat) -> Real:
    return E2(g, d, 0, max(x, y), min(x, y))
def RR(g: Nat, d: Nat, p: Nat, r: Nat, q: Nat, s: Nat) -> Real:
    return E3(g, d, rp(g, d, rc(p), rc(r)), rp(g, d, rc(q), rc(s)))
def Uc(g: Nat, p: Nat, q: Nat, r: Nat, s: Nat) -> Real:
    return RR(g, dd(p % 7, r % 7), p, r, q, s) if p % 7 + q % 7 == r % 7 + s % 7 else 0

def cp(g: Nat, p: Nat) -> Nat: ...
def ypos(g: Nat, x: Nat, p: Nat, q: Nat) -> Nat: ...
def ysc(g: Nat, x: Nat, p: Nat, q: Nat) -> Real: ...
def yblk(g: Nat, x: Nat, k: Nat, f: Nat) -> Nat: ...
def nld() -> Nat: ...
def ldh(f: Nat, i: Nat) -> Nat: ...
def ldk(f: Nat, i: Nat) -> Nat: ...
def ldr(i: Nat) -> Nat: ...
def kbits(i: Nat) -> Nat:
    return ldk(0, i) + ldk(1, i) - 32
@table(nld() // 16 + 1)
def koff(i: Nat) -> Nat:
    return 0 if i == 0 else koff(i - 1) + sum(kbits(16 * (i - 1) + j) for j in range(16))
def bitsat(o: Nat, k: Nat) -> Nat:
    return sum(ldr(o // 8 + j) * 256 ** j for j in range(5)) // 2 ** (o % 8) % 2 ** k
def code(i: Nat) -> Nat:
    return bitsat(koff(i // 16) + sum(kbits(i - 1 - j) for j in range(i % 16)), kbits(i)) + 2 ** kbits(i) * (ldh(0, i) + 256 * ldh(1, i) + 65536 * ldh(2, i))
def Cd(g: Nat, p: Nat) -> Real: ...
def nuu(g: Nat) -> Real: ...
def npe(g: Nat, k: Nat) -> Nat: ...
def pe(g: Nat, k: Nat, f: Nat, i: Nat) -> Nat: ...
def zig(z: Nat, s: Nat) -> Nat:
    return 100000000 + z // 2 * s if z % 2 == 0 else 100000000 - (z + 1) // 2 * s
@table(nld())
def LD(i: Nat) -> Nat:
    return zig(code(i), 2 ** ldk(2, i))
def ydot(n: Nat, w: Nat, a: Nat, b: Nat) -> Real:
    return real(sum(LD(a + c * w) * LD(b + c * w) + 10000000000000000 for c in range(n))) - 100000000 * real(sum(LD(a + c * w) + LD(b + c * w) for c in range(n)))
def yd1(g: Nat, x: Nat, k: Nat, i: Nat, j: Nat) -> Real:
    return ydot(yblk(g, x, k, 0), yblk(g, x, k, 1), yblk(g, x, k, 2) + i, yblk(g, x, k, 2) + j)
def YG_f(g: Nat, m: Nat, A: Nat, i: Nat, j: Nat) -> Real:
    return yd1(g, 2 * A, m + 6, i, j) if j <= i else 0
@table(16 * NG())
def YG_h(B: Nat) -> Nat:
    g = B // 16
    m = B // 2 % 8
    A = B % 2
    return (yblk(g, 2 * A, m + 6, 1)) if m < 7 and g + 1 < NG() else 0
@table(16 * NG())
def YG_w(B: Nat) -> Nat:
    g = B // 16
    m = B // 2 % 8
    A = B % 2
    return (yblk(g, 2 * A, m + 6, 1)) if m < 7 and g + 1 < NG() else 0
@table(16 * NG() + 1)
def YG_o(B: Nat) -> Nat:
    return sum((YG_h(b) * YG_w(b) + 255) // 256 * 256 for b in range(B))
@table(YG_o(16 * NG()) // 256)
def YG_k(x: Nat) -> Nat:
    return sum(1 if YG_o(b + 1) <= x * 256 else 0 for b in range(16 * NG()))
@table(YG_o(16 * NG()))
def YG_t(x: Nat) -> Real:
    B = YG_k(x // 256)
    y = x - YG_o(B)
    return YG_f(B // 16, B // 2 % 8, B % 2, y // YG_w(B), y % YG_w(B)) if y // YG_w(B) < YG_h(B) else 0
def YG(g: Nat, m: Nat, A: Nat, i: Nat, j: Nat) -> Real:
    B = g * 16 + m * 2 + A
    x = YG_o(B) + (i * YG_w(B) + j)
    return YG_t(x) if m < 8 and A < 2 and j < YG_w(B) and i < YG_h(B) and YG_k(x // 256) == B else YG_f(g, m, A, i, j)
def yd2(g: Nat, x: Nat, k: Nat, i: Nat, j: Nat) -> Real:
    return YG(g, k - 6, x // 2, max(i, j), min(i, j)) if x < 4 and x % 2 == 0 and 6 <= k else yd1(g, x, k, i, j)
def Y1(g: Nat, x: Nat, k: Nat, p: Nat, q: Nat, r: Nat, s: Nat) -> Real:
    return 0 if yblk(g, x, k, 0) == 0 else ysc(g, x, p, q) * ysc(g, x, r, s) * yd2(g, x, k, ypos(g, x, p, q), ypos(g, x, r, s))
def lab(t: Nat, p: Nat, q: Nat) -> Nat:
    return p % 7 + (6 - q % 7) if t < 2 else p % 7 + q % 7
def YY(g: Nat, t: Nat, p: Nat, q: Nat, r: Nat, s: Nat) -> Real:
    return sum(Y1(g, 2 * t + e, lab(t, p, q), cp(g, p), cp(g, q), cp(g, r), cp(g, s)) for e in range(2)) if lab(t, p, q) == lab(t, r, s) else 0
def Z0(g: Nat, p: Nat, q: Nat, r: Nat, s: Nat) -> Real:
    return YY(g, 0, p, r, s, q) - 2 * YY(g, 1, p, s, r, q) - YY(g, 1, p, r, s, q) + YY(g, 2, p, q, r, s) - (abs(Cd(g, p)) if p == r and q == s else 0)
def Z1(g: Nat, p: Nat, q: Nat, r: Nat, s: Nat) -> Real:
    return (Z0(g, p, q, r, s) + Z0(g, q, p, s, r) + Z0(g, bar(p), bar(q), bar(r), bar(s)) + Z0(g, bar(q), bar(p), bar(s), bar(r))) / 2
def A1(g: Nat, p: Nat, r: Nat, q: Nat) -> Real:
    return YY(g, 0, p, q, r, q) + 3 * YY(g, 1, p, q, r, q) - 2 * YY(g, 2, q, p, q, r) - 2 * YY(g, 2, p, q, r, q) + YY(g, 2, q, p, r, q) + YY(g, 2, p, q, q, r)
def A0(g: Nat, p: Nat, r: Nat) -> Real:
    return sum(A1(g, p, r, 7 * a + c) for c in range(7) for a in range(nm(g, am(c)))) + 2 * YY(g, 0, p, r, 280, 280) - YY(g, 3, p, 3, r, 3) + (11 * abs(Cd(g, p)) if p == r else 0) - (abs(nuu(g)) if p == r else 0)
def Abr(g: Nat, p: Nat, r: Nat) -> Real:
    return (A0(g, p, r) + A0(g, bar(p), bar(r))) / 2
def Am(g: Nat, m: Nat, a: Nat, b: Nat) -> Real:
    return Abr(g, 7 * a + (3 + m), 7 * b + (3 + m))
def c2(g: Nat, p: Nat, q: Nat) -> Real:
    return 4 * YY(g, 2, p, q, p, q) - 2 * YY(g, 2, p, q, q, p)
def c1(g: Nat, p: Nat) -> Real:
    return 2 * YY(g, 3, p, 3, p, 3) + sum(c2(g, p, 7 * a + c) for c in range(7) for a in range(nm(g, am(c))))
def cc0(g: Nat) -> Real:
    return YY(g, 0, 280, 280, 280, 280) + sum(c1(g, 7 * a + c) for c in range(7) for a in range(nm(g, am(c)))) + 12 * abs(nuu(g))
def pw(g: Nat, k: Nat, i: Nat) -> Nat:
    return 1 if pe(g, k, 0, i) == pe(g, k, 1, i) else 2
def sg(A: Nat) -> Real:
    return 1 if A == 0 else -1
def ZZ_f(g: Nat, m: Nat, A: Nat, i: Nat, j: Nat) -> Real:
    return real(pw(g, m, i)) / 2 * (real(pw(g, m, j)) / 2) * (Z1(g, pe(g, m, 0, i), pe(g, m, 1, i), pe(g, m, 0, j), pe(g, m, 1, j)) + sg(A) * Z1(g, pe(g, m, 0, i), pe(g, m, 1, i), pe(g, m, 1, j), pe(g, m, 0, j))) if j <= i else 0
@table(16 * NG())
def ZZ_h(B: Nat) -> Nat:
    g = B // 16
    m = B // 2 % 8
    A = B % 2
    return (npe(g, m)) if m < 7 and g + 1 < NG() else 0
@table(16 * NG())
def ZZ_w(B: Nat) -> Nat:
    g = B // 16
    m = B // 2 % 8
    A = B % 2
    return (npe(g, m)) if m < 7 and g + 1 < NG() else 0
@table(16 * NG() + 1)
def ZZ_o(B: Nat) -> Nat:
    return sum((ZZ_h(b) * ZZ_w(b) + 255) // 256 * 256 for b in range(B))
@table(ZZ_o(16 * NG()) // 256)
def ZZ_k(x: Nat) -> Nat:
    return sum(1 if ZZ_o(b + 1) <= x * 256 else 0 for b in range(16 * NG()))
@table(ZZ_o(16 * NG()))
def ZZ_t(x: Nat) -> Real:
    B = ZZ_k(x // 256)
    y = x - ZZ_o(B)
    return ZZ_f(B // 16, B // 2 % 8, B % 2, y // ZZ_w(B), y % ZZ_w(B)) if y // ZZ_w(B) < ZZ_h(B) else 0
def ZZ(g: Nat, m: Nat, A: Nat, i: Nat, j: Nat) -> Real:
    B = g * 16 + m * 2 + A
    x = ZZ_o(B) + (i * ZZ_w(B) + j)
    return ZZ_t(x) if m < 8 and A < 2 and j < ZZ_w(B) and i < ZZ_h(B) and ZZ_k(x // 256) == B else ZZ_f(g, m, A, i, j)
def Z2_f(g: Nat, m: Nat, A: Nat, i: Nat, j: Nat) -> Real:
    return ZZ(g, m, A, max(i, j), min(i, j))
@table(16 * NG())
def Z2_h(B: Nat) -> Nat:
    g = B // 16
    m = B // 2 % 8
    A = B % 2
    return (npe(g, m)) if m < 7 and g + 1 < NG() else 0
@table(16 * NG())
def Z2_w(B: Nat) -> Nat:
    g = B // 16
    m = B // 2 % 8
    A = B % 2
    return (npe(g, m)) if m < 7 and g + 1 < NG() else 0
@table(16 * NG() + 1)
def Z2_o(B: Nat) -> Nat:
    return sum((Z2_h(b) * Z2_w(b) + 255) // 256 * 256 for b in range(B))
@table(Z2_o(16 * NG()) // 256)
def Z2_k(x: Nat) -> Nat:
    return sum(1 if Z2_o(b + 1) <= x * 256 else 0 for b in range(16 * NG()))
@table(Z2_o(16 * NG()))
def Z2_t(x: Nat) -> Real:
    B = Z2_k(x // 256)
    y = x - Z2_o(B)
    return Z2_f(B // 16, B // 2 % 8, B % 2, y // Z2_w(B), y % Z2_w(B)) if y // Z2_w(B) < Z2_h(B) else 0
def Z2(g: Nat, m: Nat, A: Nat, i: Nat, j: Nat) -> Real:
    B = g * 16 + m * 2 + A
    x = Z2_o(B) + (i * Z2_w(B) + j)
    return Z2_t(x) if m < 8 and A < 2 and j < Z2_w(B) and i < Z2_h(B) and Z2_k(x // 256) == B else Z2_f(g, m, A, i, j)
def Z2_b(g: Nat, m: Nat, A: Nat, i: Nat) -> Nat:
    return Z2_o(g * 16 + m * 2 + A) + i * Z2_w(g * 16 + m * 2 + A)
def Z2_r(g: Nat, m: Nat, A: Nat, i: Nat, n: Nat) -> Nat:
    return 1 if m < 8 and A < 2 and n <= Z2_w(g * 16 + m * 2 + A) and i < Z2_h(g * 16 + m * 2 + A) and all(Z2_k(Z2_b(g, m, A, i) // 256 + c) == g * 16 + m * 2 + A for c in range((Z2_b(g, m, A, i) + n - 1) // 256 + 1 - Z2_b(g, m, A, i) // 256)) else 0
def UU_f(g: Nat, m: Nat, A: Nat, i: Nat, j: Nat) -> Real:
    return Uc(g, pe(g, m, 0, i), pe(g, m, 1, i), pe(g, m, 0, j), pe(g, m, 1, j)) + sg(A) * Uc(g, pe(g, m, 0, i), pe(g, m, 1, i), pe(g, m, 1, j), pe(g, m, 0, j)) + (real(A * (2 - pw(g, m, i))) if i == j else 0)
@table(16 * NG())
def UU_h(B: Nat) -> Nat:
    g = B // 16
    m = B // 2 % 8
    A = B % 2
    return (npe(g, m)) if m < 7 and g + 1 < NG() else 0
@table(16 * NG())
def UU_w(B: Nat) -> Nat:
    g = B // 16
    m = B // 2 % 8
    A = B % 2
    return (npe(g, m)) if m < 7 and g + 1 < NG() else 0
@table(16 * NG() + 1)
def UU_o(B: Nat) -> Nat:
    return sum((UU_h(b) * UU_w(b) + 255) // 256 * 256 for b in range(B))
@table(UU_o(16 * NG()) // 256)
def UU_k(x: Nat) -> Nat:
    return sum(1 if UU_o(b + 1) <= x * 256 else 0 for b in range(16 * NG()))
@table(UU_o(16 * NG()))
def UU_t(x: Nat) -> Real:
    B = UU_k(x // 256)
    y = x - UU_o(B)
    return UU_f(B // 16, B // 2 % 8, B % 2, y // UU_w(B), y % UU_w(B)) if y // UU_w(B) < UU_h(B) else 0
def UU(g: Nat, m: Nat, A: Nat, i: Nat, j: Nat) -> Real:
    B = g * 16 + m * 2 + A
    x = UU_o(B) + (i * UU_w(B) + j)
    return UU_t(x) if m < 8 and A < 2 and j < UU_w(B) and i < UU_h(B) and UU_k(x // 256) == B else UU_f(g, m, A, i, j)
def UU_b(g: Nat, m: Nat, A: Nat, i: Nat) -> Nat:
    return UU_o(g * 16 + m * 2 + A) + i * UU_w(g * 16 + m * 2 + A)
def UU_r(g: Nat, m: Nat, A: Nat, i: Nat, n: Nat) -> Nat:
    return 1 if m < 8 and A < 2 and n <= UU_w(g * 16 + m * 2 + A) and i < UU_h(g * 16 + m * 2 + A) and all(UU_k(UU_b(g, m, A, i) // 256 + c) == g * 16 + m * 2 + A for c in range((UU_b(g, m, A, i) + n - 1) // 256 + 1 - UU_b(g, m, A, i) // 256)) else 0
def dZ2UU(g: Nat, m: Nat, A: Nat, i: Nat, j: Nat, n: Nat) -> Real:
    x = Z2_b(g, m, A, i)
    y = UU_b(g, m, A, j)
    return sum(Z2_t(x + l) * UU_t(y + l) for l in range(n)) if Z2_r(g, m, A, i, n) == 1 and UU_r(g, m, A, j, n) == 1 else sum(Z2(g, m, A, i, l) * UU(g, m, A, j, l) for l in range(n))
def ZU_f(g: Nat, m: Nat, A: Nat, i: Nat, j: Nat) -> Real:
    return dZ2UU(g, m, A, j, i, npe(g, m))
@table(16 * NG())
def ZU_h(B: Nat) -> Nat:
    g = B // 16
    m = B // 2 % 8
    A = B % 2
    return (npe(g, m)) if m < 7 and g + 1 < NG() else 0
@table(16 * NG())
def ZU_w(B: Nat) -> Nat:
    g = B // 16
    m = B // 2 % 8
    A = B % 2
    return (npe(g, m)) if m < 7 and g + 1 < NG() else 0
@table(16 * NG() + 1)
def ZU_o(B: Nat) -> Nat:
    return sum((ZU_h(b) * ZU_w(b) + 255) // 256 * 256 for b in range(B))
@table(ZU_o(16 * NG()) // 256)
def ZU_k(x: Nat) -> Nat:
    return sum(1 if ZU_o(b + 1) <= x * 256 else 0 for b in range(16 * NG()))
@table(ZU_o(16 * NG()))
def ZU_t(x: Nat) -> Real:
    B = ZU_k(x // 256)
    y = x - ZU_o(B)
    return ZU_f(B // 16, B // 2 % 8, B % 2, y // ZU_w(B), y % ZU_w(B)) if y // ZU_w(B) < ZU_h(B) else 0
def ZU(g: Nat, m: Nat, A: Nat, i: Nat, j: Nat) -> Real:
    B = g * 16 + m * 2 + A
    x = ZU_o(B) + (i * ZU_w(B) + j)
    return ZU_t(x) if m < 8 and A < 2 and j < ZU_w(B) and i < ZU_h(B) and ZU_k(x // 256) == B else ZU_f(g, m, A, i, j)
def ZU_b(g: Nat, m: Nat, A: Nat, i: Nat) -> Nat:
    return ZU_o(g * 16 + m * 2 + A) + i * ZU_w(g * 16 + m * 2 + A)
def ZU_r(g: Nat, m: Nat, A: Nat, i: Nat, n: Nat) -> Nat:
    return 1 if m < 8 and A < 2 and n <= ZU_w(g * 16 + m * 2 + A) and i < ZU_h(g * 16 + m * 2 + A) and all(ZU_k(ZU_b(g, m, A, i) // 256 + c) == g * 16 + m * 2 + A for c in range((ZU_b(g, m, A, i) + n - 1) // 256 + 1 - ZU_b(g, m, A, i) // 256)) else 0
def dUUZU(g: Nat, m: Nat, A: Nat, i: Nat, j: Nat, n: Nat) -> Real:
    x = UU_b(g, m, A, i)
    y = ZU_b(g, m, A, j)
    return sum(UU_t(x + l) * ZU_t(y + l) for l in range(n)) if UU_r(g, m, A, i, n) == 1 and ZU_r(g, m, A, j, n) == 1 else sum(UU(g, m, A, i, l) * ZU(g, m, A, j, l) for l in range(n))
def UZ_f(g: Nat, m: Nat, A: Nat, i: Nat, j: Nat) -> Real:
    return dUUZU(g, m, A, i, j, npe(g, m)) if j <= i else 0
@table(16 * NG())
def UZ_h(B: Nat) -> Nat:
    g = B // 16
    m = B // 2 % 8
    A = B % 2
    return (npe(g, m)) if m < 7 and g + 1 < NG() else 0
@table(16 * NG())
def UZ_w(B: Nat) -> Nat:
    g = B // 16
    m = B // 2 % 8
    A = B % 2
    return (npe(g, m)) if m < 7 and g + 1 < NG() else 0
@table(16 * NG() + 1)
def UZ_o(B: Nat) -> Nat:
    return sum((UZ_h(b) * UZ_w(b) + 255) // 256 * 256 for b in range(B))
@table(UZ_o(16 * NG()) // 256)
def UZ_k(x: Nat) -> Nat:
    return sum(1 if UZ_o(b + 1) <= x * 256 else 0 for b in range(16 * NG()))
@table(UZ_o(16 * NG()))
def UZ_t(x: Nat) -> Real:
    B = UZ_k(x // 256)
    y = x - UZ_o(B)
    return UZ_f(B // 16, B // 2 % 8, B % 2, y // UZ_w(B), y % UZ_w(B)) if y // UZ_w(B) < UZ_h(B) else 0
def UZ(g: Nat, m: Nat, A: Nat, i: Nat, j: Nat) -> Real:
    B = g * 16 + m * 2 + A
    x = UZ_o(B) + (i * UZ_w(B) + j)
    return UZ_t(x) if m < 8 and A < 2 and j < UZ_w(B) and i < UZ_h(B) and UZ_k(x // 256) == B else UZ_f(g, m, A, i, j)
def cov(g: Nat, k: Nat, p: Nat, q: Nat) -> Nat:
    return 1 if p % 7 + q % 7 != k + 6 or sum(pw(g, k, i) * ((1 if pe(g, k, 0, i) == p and pe(g, k, 1, i) == q else 0) + (1 if pe(g, k, 1, i) == p and pe(g, k, 0, i) == q else 0)) for i in range(npe(g, k))) == 2 else 0
assert all(0 < nm(g, 0) and all(pe(g, k, 0, i) // 7 < nm(g, am(pe(g, k, 0, i) % 7)) and pe(g, k, 1, i) // 7 < nm(g, am(pe(g, k, 1, i) % 7)) and pe(g, k, 0, i) % 7 + pe(g, k, 1, i) % 7 == k + 6 for i in range(npe(g, k))) and all(cov(g, k, 7 * a + c, 7 * b + d) == 1 for c in range(7) for a in range(nm(g, am(c))) for d in range(7) for b in range(nm(g, am(d)))) for g in range(NG() - 1) for k in range(7))
assert all(psd(npe(g, k), lambda i, j: UU(g, k, A, i, j) - UZ(g, k, A, max(i, j), min(i, j)) - (0.000000000001 if i == j else 0)) for g in range(NG() - 1) for k in range(7) for A in range(2))

def pot(g: Nat, A: Nat) -> Nat: ...
def xo(g: Nat, m: Nat, f: Nat) -> Nat: ...
def nxd() -> Nat: ...
def xex(i: Nat) -> Nat: ...
@table(nxd())
def xd(i: Nat) -> Real:
    return (real(LD(nld() - nxd() + i)) - 100000000) * real(2) ** xex(i) / real(2) ** 160
def emb(l: Nat, i: Nat) -> Nat: ...
def bl(g: Nat) -> Nat:
    return ol(g) + 2
def ne(g: Nat, m: Nat) -> Nat:
    return cnt(bl(g), m + 4)
def nd(g: Nat, m: Nat) -> Nat:
    return cnt(bl(g), m + 2)
def zz(g: Nat, A: Nat) -> Real:
    return 0 if A == 0 else tt(g)
def nu(g: Nat, m: Nat, A: Nat) -> Nat:
    return sum(nnd(pot(g, A), l) if m <= l else 0 for l in range(4))
def nz(g: Nat, m: Nat) -> Nat:
    return nm(g, m) + nu(g, m, 0) + nu(g, m, 1)
def oz(g: Nat, m: Nat, A: Nat) -> Nat:
    return nm(g, m) if A == 0 else nm(g, m) + nu(g, m, 0)
def ls(g: Nat, w: Nat, A: Nat) -> Nat:
    return 15 if w == 0 else 2 * pot(g, A) if w == 1 else 2 * pot(g, A) + 1
def xv(g: Nat, m: Nat, f: Nat, h: Nat, n: Nat, v: Nat, i: Nat) -> Real:
    return sum(bsh(g, bl(g), i, k) * xd(xo(g, m, f) + up(bl(g), i, k) * h + v) * xd(xo(g, m, 4) + up(bl(g), i, k)) if up(bl(g), i, k) < n else 0 for k in range(1 if mo(bl(g), 1, i) == 0 else 7))
def xc(g: Nat, m: Nat, v: Nat, a: Nat) -> Real:
    return xd(xo(g, m, 3) + a * nz(g, m) + v)
def lp(l: Nat, s: Nat, i: Nat) -> Nat:
    return l1(l // 2, ms(l, i), shn(s, mn(l, i)), shk(s, mk(l, i)))
def MOM_f(g: Nat, m: Nat, A: Nat, i: Nat, j: Nat) -> Real:
    return ML(ls(g, m, A), zz(g, A), ma(bl(g) + 1, j), mb(g, bl(g) + 1, j), mn(bl(g) + 1, j), mk(bl(g) + 1, j))
@table(16 * NG())
def MOM_h(B: Nat) -> Nat:
    g = B // 16
    m = B // 2 % 8
    A = B % 2
    return (1) if g + 1 < NG() and m < 3 and (0 < m or A == 0) else 0
@table(16 * NG())
def MOM_w(B: Nat) -> Nat:
    g = B // 16
    m = B // 2 % 8
    A = B % 2
    return (cnt(bl(g) + 1, 4 if m == 1 else 0)) if g + 1 < NG() and m < 3 and (0 < m or A == 0) else 0
@table(16 * NG() + 1)
def MOM_o(B: Nat) -> Nat:
    return sum((MOM_h(b) * MOM_w(b) + 255) // 256 * 256 for b in range(B))
@table(MOM_o(16 * NG()) // 256)
def MOM_k(x: Nat) -> Nat:
    return sum(1 if MOM_o(b + 1) <= x * 256 else 0 for b in range(16 * NG()))
@table(MOM_o(16 * NG()))
def MOM_t(x: Nat) -> Real:
    B = MOM_k(x // 256)
    y = x - MOM_o(B)
    return MOM_f(B // 16, B // 2 % 8, B % 2, y // MOM_w(B), y % MOM_w(B)) if y // MOM_w(B) < MOM_h(B) else 0
def MOM(g: Nat, m: Nat, A: Nat, i: Nat, j: Nat) -> Real:
    B = g * 16 + m * 2 + A
    x = MOM_o(B) + (i * MOM_w(B) + j)
    return MOM_t(x) if m < 8 and A < 2 and j < MOM_w(B) and i < MOM_h(B) and MOM_k(x // 256) == B else MOM_f(g, m, A, i, j)
def MM(g: Nat, w: Nat, A: Nat, m: Nat, i: Nat, j: Nat) -> Real:
    return MOM(g, w, A, 0, ps(bl(g), m, i, j))
def SV_f(g: Nat, m: Nat, A: Nat, i: Nat, j: Nat) -> Real:
    return xv(g, m, A, nz(g, m) + nu(g, m, A), ne(g, m), i, j)
@table(16 * NG())
def SV_h(B: Nat) -> Nat:
    g = B // 16
    m = B // 2 % 8
    A = B % 2
    return (nz(g, m) + nu(g, m, A)) if g + 1 < NG() and m < 4 else 0
@table(16 * NG())
def SV_w(B: Nat) -> Nat:
    g = B // 16
    m = B // 2 % 8
    A = B % 2
    return (ne(g, m)) if g + 1 < NG() and m < 4 else 0
@table(16 * NG() + 1)
def SV_o(B: Nat) -> Nat:
    return sum((SV_h(b) * SV_w(b) + 255) // 256 * 256 for b in range(B))
@table(SV_o(16 * NG()) // 256)
def SV_k(x: Nat) -> Nat:
    return sum(1 if SV_o(b + 1) <= x * 256 else 0 for b in range(16 * NG()))
@table(SV_o(16 * NG()))
def SV_t(x: Nat) -> Real:
    B = SV_k(x // 256)
    y = x - SV_o(B)
    return SV_f(B // 16, B // 2 % 8, B % 2, y // SV_w(B), y % SV_w(B)) if y // SV_w(B) < SV_h(B) else 0
def SV(g: Nat, m: Nat, A: Nat, i: Nat, j: Nat) -> Real:
    B = g * 16 + m * 2 + A
    x = SV_o(B) + (i * SV_w(B) + j)
    return SV_t(x) if m < 8 and A < 2 and j < SV_w(B) and i < SV_h(B) and SV_k(x // 256) == B else SV_f(g, m, A, i, j)
def lw(g: Nat, m: Nat, A: Nat, s: Nat, i: Nat) -> Real:
    return th(pot(g, A)) * lc(s, m, ma(bl(g), i), mb(g, bl(g), i), mn(bl(g), i), mk(bl(g), i)) + (ka(pot(g, A)) if s == 2 else 0)
def KV_f(g: Nat, m: Nat, A: Nat, i: Nat, j: Nat) -> Real:
    return sum(SV(g, m, A, i, u) * sum(lw(g, m, A, s, u) if lp(bl(g), s, u) == j else 0 for s in range(7)) if ms(bl(g), u) == ms(bl(g), j) else 0 for u in range(ne(g, m)))
@table(16 * NG())
def KV_h(B: Nat) -> Nat:
    g = B // 16
    m = B // 2 % 8
    A = B % 2
    return (nz(g, m) + nu(g, m, A)) if g + 1 < NG() and m < 4 else 0
@table(16 * NG())
def KV_w(B: Nat) -> Nat:
    g = B // 16
    m = B // 2 % 8
    A = B % 2
    return (nd(g, m)) if g + 1 < NG() and m < 4 else 0
@table(16 * NG() + 1)
def KV_o(B: Nat) -> Nat:
    return sum((KV_h(b) * KV_w(b) + 255) // 256 * 256 for b in range(B))
@table(KV_o(16 * NG()) // 256)
def KV_k(x: Nat) -> Nat:
    return sum(1 if KV_o(b + 1) <= x * 256 else 0 for b in range(16 * NG()))
@table(KV_o(16 * NG()))
def KV_t(x: Nat) -> Real:
    B = KV_k(x // 256)
    y = x - KV_o(B)
    return KV_f(B // 16, B // 2 % 8, B % 2, y // KV_w(B), y % KV_w(B)) if y // KV_w(B) < KV_h(B) else 0
def KV(g: Nat, m: Nat, A: Nat, i: Nat, j: Nat) -> Real:
    B = g * 16 + m * 2 + A
    x = KV_o(B) + (i * KV_w(B) + j)
    return KV_t(x) if m < 8 and A < 2 and j < KV_w(B) and i < KV_h(B) and KV_k(x // 256) == B else KV_f(g, m, A, i, j)
def FE_f(g: Nat, m: Nat, A: Nat, i: Nat, j: Nat) -> Real:
    return sum(FC(g, m, i, u) if emb(lev(g), u) == j else 0 for u in range(no(g, m)))
@table(16 * NG())
def FE_h(B: Nat) -> Nat:
    g = B // 16
    m = B // 2 % 8
    A = B % 2
    return (nm(g, m)) if g + 1 < NG() and m < 4 and A == 0 else 0
@table(16 * NG())
def FE_w(B: Nat) -> Nat:
    g = B // 16
    m = B // 2 % 8
    A = B % 2
    return (nd(g, m)) if g + 1 < NG() and m < 4 and A == 0 else 0
@table(16 * NG() + 1)
def FE_o(B: Nat) -> Nat:
    return sum((FE_h(b) * FE_w(b) + 255) // 256 * 256 for b in range(B))
@table(FE_o(16 * NG()) // 256)
def FE_k(x: Nat) -> Nat:
    return sum(1 if FE_o(b + 1) <= x * 256 else 0 for b in range(16 * NG()))
@table(FE_o(16 * NG()))
def FE_t(x: Nat) -> Real:
    B = FE_k(x // 256)
    y = x - FE_o(B)
    return FE_f(B // 16, B // 2 % 8, B % 2, y // FE_w(B), y % FE_w(B)) if y // FE_w(B) < FE_h(B) else 0
def FE(g: Nat, m: Nat, A: Nat, i: Nat, j: Nat) -> Real:
    B = g * 16 + m * 2 + A
    x = FE_o(B) + (i * FE_w(B) + j)
    return FE_t(x) if m < 8 and A < 2 and j < FE_w(B) and i < FE_h(B) and FE_k(x // 256) == B else FE_f(g, m, A, i, j)
def DV_f(g: Nat, m: Nat, A: Nat, i: Nat, j: Nat) -> Real:
    return xv(g, m, 2, nz(g, m), nd(g, m), i, j) if A == 0 else KV(g, m, 0, i, j) + KV(g, m, 1, i, j) - xv(g, m, 2, nz(g, m), nd(g, m), i, j) - sum(xc(g, m, i, a) * FE(g, m, 0, a, j) for a in range(nm(g, m)))
@table(16 * NG())
def DV_h(B: Nat) -> Nat:
    g = B // 16
    m = B // 2 % 8
    A = B % 2
    return (nz(g, m)) if g + 1 < NG() and m < 4 else 0
@table(16 * NG())
def DV_w(B: Nat) -> Nat:
    g = B // 16
    m = B // 2 % 8
    A = B % 2
    return (nd(g, m)) if g + 1 < NG() and m < 4 else 0
@table(16 * NG() + 1)
def DV_o(B: Nat) -> Nat:
    return sum((DV_h(b) * DV_w(b) + 255) // 256 * 256 for b in range(B))
@table(DV_o(16 * NG()) // 256)
def DV_k(x: Nat) -> Nat:
    return sum(1 if DV_o(b + 1) <= x * 256 else 0 for b in range(16 * NG()))
@table(DV_o(16 * NG()))
def DV_t(x: Nat) -> Real:
    B = DV_k(x // 256)
    y = x - DV_o(B)
    return DV_f(B // 16, B // 2 % 8, B % 2, y // DV_w(B), y % DV_w(B)) if y // DV_w(B) < DV_h(B) else 0
def DV(g: Nat, m: Nat, A: Nat, i: Nat, j: Nat) -> Real:
    B = g * 16 + m * 2 + A
    x = DV_o(B) + (i * DV_w(B) + j)
    return DV_t(x) if m < 8 and A < 2 and j < DV_w(B) and i < DV_h(B) and DV_k(x // 256) == B else DV_f(g, m, A, i, j)
def SS_f(g: Nat, m: Nat, A: Nat, i: Nat, j: Nat) -> Real:
    return sum(SV(g, m, A, i, u) * MM(g, 0, 0, m, u, j) for u in range(ne(g, m)))
@table(16 * NG())
def SS_h(B: Nat) -> Nat:
    g = B // 16
    m = B // 2 % 8
    A = B % 2
    return (nz(g, m) + nu(g, m, A)) if g + 1 < NG() and m < 4 else 0
@table(16 * NG())
def SS_w(B: Nat) -> Nat:
    g = B // 16
    m = B // 2 % 8
    A = B % 2
    return (nd(g, m)) if g + 1 < NG() and m < 4 else 0
@table(16 * NG() + 1)
def SS_o(B: Nat) -> Nat:
    return sum((SS_h(b) * SS_w(b) + 255) // 256 * 256 for b in range(B))
@table(SS_o(16 * NG()) // 256)
def SS_k(x: Nat) -> Nat:
    return sum(1 if SS_o(b + 1) <= x * 256 else 0 for b in range(16 * NG()))
@table(SS_o(16 * NG()))
def SS_t(x: Nat) -> Real:
    B = SS_k(x // 256)
    y = x - SS_o(B)
    return SS_f(B // 16, B // 2 % 8, B % 2, y // SS_w(B), y % SS_w(B)) if y // SS_w(B) < SS_h(B) else 0
def SS(g: Nat, m: Nat, A: Nat, i: Nat, j: Nat) -> Real:
    B = g * 16 + m * 2 + A
    x = SS_o(B) + (i * SS_w(B) + j)
    return SS_t(x) if m < 8 and A < 2 and j < SS_w(B) and i < SS_h(B) and SS_k(x // 256) == B else SS_f(g, m, A, i, j)
def VS_f(g: Nat, m: Nat, A: Nat, i: Nat, j: Nat) -> Real:
    return sum(SV(g, m, A, i, u) * MM(g, 1, A, m, u, j) for u in range(ne(g, m)))
@table(16 * NG())
def VS_h(B: Nat) -> Nat:
    g = B // 16
    m = B // 2 % 8
    A = B % 2
    return (nz(g, m) + nu(g, m, A)) if g + 1 < NG() and m < 4 else 0
@table(16 * NG())
def VS_w(B: Nat) -> Nat:
    g = B // 16
    m = B // 2 % 8
    A = B % 2
    return (ne(g, m)) if g + 1 < NG() and m < 4 else 0
@table(16 * NG() + 1)
def VS_o(B: Nat) -> Nat:
    return sum((VS_h(b) * VS_w(b) + 255) // 256 * 256 for b in range(B))
@table(VS_o(16 * NG()) // 256)
def VS_k(x: Nat) -> Nat:
    return sum(1 if VS_o(b + 1) <= x * 256 else 0 for b in range(16 * NG()))
@table(VS_o(16 * NG()))
def VS_t(x: Nat) -> Real:
    B = VS_k(x // 256)
    y = x - VS_o(B)
    return VS_f(B // 16, B // 2 % 8, B % 2, y // VS_w(B), y % VS_w(B)) if y // VS_w(B) < VS_h(B) else 0
def VS(g: Nat, m: Nat, A: Nat, i: Nat, j: Nat) -> Real:
    B = g * 16 + m * 2 + A
    x = VS_o(B) + (i * VS_w(B) + j)
    return VS_t(x) if m < 8 and A < 2 and j < VS_w(B) and i < VS_h(B) and VS_k(x // 256) == B else VS_f(g, m, A, i, j)
def OD_f(g: Nat, m: Nat, A: Nat, i: Nat, j: Nat) -> Real:
    return sum(DV(g, m, A, i, u) * MM(g, 2, A, m, u, j) for u in range(nd(g, m)))
@table(16 * NG())
def OD_h(B: Nat) -> Nat:
    g = B // 16
    m = B // 2 % 8
    A = B % 2
    return (nz(g, m)) if g + 1 < NG() and m < 4 else 0
@table(16 * NG())
def OD_w(B: Nat) -> Nat:
    g = B // 16
    m = B // 2 % 8
    A = B % 2
    return (nd(g, m)) if g + 1 < NG() and m < 4 else 0
@table(16 * NG() + 1)
def OD_o(B: Nat) -> Nat:
    return sum((OD_h(b) * OD_w(b) + 255) // 256 * 256 for b in range(B))
@table(OD_o(16 * NG()) // 256)
def OD_k(x: Nat) -> Nat:
    return sum(1 if OD_o(b + 1) <= x * 256 else 0 for b in range(16 * NG()))
@table(OD_o(16 * NG()))
def OD_t(x: Nat) -> Real:
    B = OD_k(x // 256)
    y = x - OD_o(B)
    return OD_f(B // 16, B // 2 % 8, B % 2, y // OD_w(B), y % OD_w(B)) if y // OD_w(B) < OD_h(B) else 0
def OD(g: Nat, m: Nat, A: Nat, i: Nat, j: Nat) -> Real:
    B = g * 16 + m * 2 + A
    x = OD_o(B) + (i * OD_w(B) + j)
    return OD_t(x) if m < 8 and A < 2 and j < OD_w(B) and i < OD_h(B) and OD_k(x // 256) == B else OD_f(g, m, A, i, j)
def Vm(g: Nat, m: Nat, A: Nat, v: Nat, w: Nat) -> Real:
    return sum(VS(g, m, A, v, j) * SV(g, m, A, w, j) for j in range(ne(g, m)))
def Pm_f(g: Nat, m: Nat, A: Nat, i: Nat, j: Nat) -> Real:
    return sum(SS(g, m, A, i, u) * KV(g, m, A, j, u) for u in range(nd(g, m))) - la(pot(g, A)) * Vm(g, m, A, i, j)
@table(16 * NG())
def Pm_h(B: Nat) -> Nat:
    g = B // 16
    m = B // 2 % 8
    A = B % 2
    return (nz(g, m) + nu(g, m, A)) if g + 1 < NG() and m < 4 else 0
@table(16 * NG())
def Pm_w(B: Nat) -> Nat:
    g = B // 16
    m = B // 2 % 8
    A = B % 2
    return (nz(g, m) + nu(g, m, A)) if g + 1 < NG() and m < 4 else 0
@table(16 * NG() + 1)
def Pm_o(B: Nat) -> Nat:
    return sum((Pm_h(b) * Pm_w(b) + 255) // 256 * 256 for b in range(B))
@table(Pm_o(16 * NG()) // 256)
def Pm_k(x: Nat) -> Nat:
    return sum(1 if Pm_o(b + 1) <= x * 256 else 0 for b in range(16 * NG()))
@table(Pm_o(16 * NG()))
def Pm_t(x: Nat) -> Real:
    B = Pm_k(x // 256)
    y = x - Pm_o(B)
    return Pm_f(B // 16, B // 2 % 8, B % 2, y // Pm_w(B), y % Pm_w(B)) if y // Pm_w(B) < Pm_h(B) else 0
def Pm(g: Nat, m: Nat, A: Nat, i: Nat, j: Nat) -> Real:
    B = g * 16 + m * 2 + A
    x = Pm_o(B) + (i * Pm_w(B) + j)
    return Pm_t(x) if m < 8 and A < 2 and j < Pm_w(B) and i < Pm_h(B) and Pm_k(x // 256) == B else Pm_f(g, m, A, i, j)
def NN(g: Nat, m: Nat, A: Nat, v: Nat, w: Nat) -> Real:
    return Pm(g, m, A, v, w) + 1 / (la(pot(g, A)) - 1) * (la(pot(g, A)) ** 2 * Vm(g, m, A, v, w) - 2 * la(pot(g, A)) * sum(SS(g, m, A, v, j) * DV(g, m, A, w, j) for j in range(nd(g, m))) + sum(OD(g, m, A, v, j) * DV(g, m, A, w, j) for j in range(nd(g, m)))) + sum(((real(1) if v == oz(g, m, A) + k else 0) - Pm(g, m, A, v, nz(g, m) + k)) * ((real(1) if w == oz(g, m, A) + k else 0) - Pm(g, m, A, w, nz(g, m) + k)) for k in range(nu(g, m, A)))
assert all(ne(g, m) <= nd(g, m) and all(isp(bl(g), m, i, j) == 1 for i in range(nd(g, m)) for j in range(nd(g, m))) and all(lp(bl(g), s, i) < nd(g, m) and ms(bl(g), i) == ms(bl(g), lp(bl(g), s, i)) and same(bl(g), lp(bl(g), s, i), fA(bl(g), i), mo(bl(g), 1, i), shn(s, mn(bl(g), i)), shk(s, mk(bl(g), i))) == 1 for i in range(ne(g, m)) for s in range(7)) and all(emb(lev(g), i) < nd(g, m) and same(bl(g), emb(lev(g), i), fA(ol(g), i), mo(ol(g), 1, i), mn(ol(g), i), mk(ol(g), i)) == 1 for i in range(no(g, m))) for g in range(NG() - 1) for m in range(4))
assert all(psd(nu(g, m, A), lambda i, j: -Pm(g, m, A, nz(g, m) + i, nz(g, m) + j) - (real(1) if i == j else 0)) for g in range(NG() - 1) for m in range(4) for A in range(2))
assert all(psd(nz(g, m), lambda v, w: 2 * (xc(g, m, v, w) if w < nm(g, m) else 0) - NN(g, m, 0, v, w) - NN(g, m, 1, v, w) - ((Am(g, m, v, w) if w < nm(g, m) else 0) if v < nm(g, m) else 0)) for g in range(NG() - 1) for m in range(4))

def nv() -> Nat: ...
def uo(p: Nat) -> Nat: ...
def td(i: Nat, j: Nat, a: Nat, b: Nat) -> Real: ...
def gu() -> Nat:
    return NG() - 1
def Eup() -> Real:
    return -89.81716
def H0_f(g: Nat, m: Nat, A: Nat, i: Nat, j: Nat) -> Real:
    return sum(lc(s, m, ma(ol(g), i), mb(g, ol(g), i), mn(ol(g), i), mk(ol(g), i)) * ML(15, 0, ma(ol(g), i) + ma(ol(g), j), mb(g, ol(g), i) + mb(g, ol(g), j), shn(s, mn(ol(g), i)) + mn(ol(g), j) + m, shk(s, mk(ol(g), i)) + mk(ol(g), j)) for s in range(7)) - 0.99998 * (8 * ML(13, 0, ma(ol(g), i) + ma(ol(g), j), mb(g, ol(g), i) + mb(g, ol(g), j), mn(ol(g), i) + mn(ol(g), j) + m, mk(ol(g), i) + mk(ol(g), j)) + 4 * ML(13, tt(g), ma(ol(g), i) + ma(ol(g), j), mb(g, ol(g), i) + mb(g, ol(g), j), mn(ol(g), i) + mn(ol(g), j) + m, mk(ol(g), i) + mk(ol(g), j)))
@table(16 * NG())
def H0_h(B: Nat) -> Nat:
    g = B // 16
    m = B // 2 % 8
    A = B % 2
    return (no(g, m)) if g + 1 == NG() and m < 4 and A == 0 else 0
@table(16 * NG())
def H0_w(B: Nat) -> Nat:
    g = B // 16
    m = B // 2 % 8
    A = B % 2
    return (no(g, m)) if g + 1 == NG() and m < 4 and A == 0 else 0
@table(16 * NG() + 1)
def H0_o(B: Nat) -> Nat:
    return sum((H0_h(b) * H0_w(b) + 255) // 256 * 256 for b in range(B))
@table(H0_o(16 * NG()) // 256)
def H0_k(x: Nat) -> Nat:
    return sum(1 if H0_o(b + 1) <= x * 256 else 0 for b in range(16 * NG()))
@table(H0_o(16 * NG()))
def H0_t(x: Nat) -> Real:
    B = H0_k(x // 256)
    y = x - H0_o(B)
    return H0_f(B // 16, B // 2 % 8, B % 2, y // H0_w(B), y % H0_w(B)) if y // H0_w(B) < H0_h(B) else 0
def H0(g: Nat, m: Nat, A: Nat, i: Nat, j: Nat) -> Real:
    B = g * 16 + m * 2 + A
    x = H0_o(B) + (i * H0_w(B) + j)
    return H0_t(x) if m < 8 and A < 2 and j < H0_w(B) and i < H0_h(B) and H0_k(x // 256) == B else H0_f(g, m, A, i, j)
def hu(p: Nat, q: Nat) -> Real:
    return sum(FC(gu(), am(q % 7), p // 7, i) * H0(gu(), am(q % 7), 0, i, j) * FC(gu(), am(q % 7), q // 7, j) for i in range(no(gu(), am(q % 7))) for j in range(no(gu(), am(q % 7))))
def gint(p: Nat, r: Nat, q: Nat, s: Nat) -> Real:
    return ((RR(gu(), dd(p % 7, r % 7), p, r, q, s) if p % 7 + q % 7 == r % 7 + s % 7 else 0) + (RR(gu(), dd(p % 7, r % 7), p, r, q, s) if p % 7 + s % 7 == r % 7 + q % 7 else 0) + (RR(gu(), dd(p % 7 + r % 7, 6), p, r, q, s) if p % 7 + r % 7 == q % 7 + s % 7 else 0) - (RR(gu(), dd(p % 7 + r % 7, 6), p, r, q, s) if p % 7 + r % 7 + q % 7 + s % 7 == 12 else 0)) * 0.5
def sel(p: Nat, r: Nat, q: Nat, s: Nat) -> Nat:
    return 1 if p % 7 + q % 7 == r % 7 + s % 7 or p % 7 + s % 7 == r % 7 + q % 7 or p % 7 + r % 7 == q % 7 + s % 7 or p % 7 + r % 7 + q % 7 + s % 7 == 12 else 0
@table(6, 6, nv(), nv())
def Ts(i: Nat, j: Nat, a: Nat, b: Nat) -> Real:
    return td(i, j, a, b) + td(j, i, b, a)
@table(nv(), nv(), 6, 6)
def Ta(a: Nat, b: Nat, i: Nat, j: Nat) -> Real:
    return Ts(i, j, a, b)
@table(nv(), nv(), 6, 6)
def Tc(a: Nat, b: Nat, i: Nat, j: Nat) -> Real:
    return 4 * Ts(i, j, a, b) - 2 * Ts(i, j, b, a)
@table(12, 12, 2 * nv(), 2 * nv())
def ts(i: Nat, j: Nat, a: Nat, b: Nat) -> Real:
    return (Ts(i // 2, j // 2, a // 2, b // 2) if i % 2 == a % 2 and j % 2 == b % 2 else 0) - (Ts(i // 2, j // 2, b // 2, a // 2) if i % 2 == b % 2 and j % 2 == a % 2 else 0)
def ude(p: Nat, q: Nat) -> Real:
    return real(1) if p == q else 0
def ulad(a: Nat, b: Nat, c: Nat, d: Nat) -> Real:
    return 1 / 2 * sum(ts(i, j, a, b) * ts(i, j, c, d) for i in range(12) for j in range(12))
unrm = 1 + 1 / 2 * sum(ulad(a, b, a, b) for a in range(2 * nv()) for b in range(2 * nv()))
@table(12, 12)
def uhh(i: Nat, j: Nat) -> Real:
    return 1 / 2 * sum(ts(i, k, a, b) * ts(j, k, a, b) for a in range(2 * nv()) for b in range(2 * nv()) for k in range(12))
def upv0(a: Nat, b: Nat) -> Real:
    return sum(ulad(a, c, b, c) for c in range(2 * nv()))
def spv(a: Nat, b: Nat) -> Nat:
    return 1 if a % 2 == b % 2 and (uo(6 + a // 2) % 7 + uo(6 + b // 2) % 7) % 2 == 0 else 0
@table(2 * nv(), 2 * nv())
def upv1(a: Nat, b: Nat) -> Real:
    return upv0(a, b) if spv(a, b) == 1 else 0
def upv(a: Nat, b: Nat) -> Real:
    return upv1(a, b) if spv(a, b) == 1 else upv0(a, b)
def urg0(i: Nat, a: Nat, j: Nat, b: Nat) -> Real:
    return (upv(a, b) if i == j else 0) - sum(ts(j, k, a, c) * ts(i, k, b, c) for c in range(2 * nv()) for k in range(12))
def srg(i: Nat, a: Nat, j: Nat, b: Nat) -> Nat:
    return sel(uo(i // 2), uo(j // 2), uo(6 + a // 2), uo(6 + b // 2)) if i % 2 + a % 2 == j % 2 + b % 2 else 0
@table(2 * nv(), 2 * nv(), 12, 12)
def urg1(a: Nat, b: Nat, i: Nat, j: Nat) -> Real:
    return urg0(i, a, j, b) if srg(i, a, j, b) == 1 else 0
def urg(i: Nat, a: Nat, j: Nat, b: Nat) -> Real:
    return urg1(a, b, i, j) if srg(i, a, j, b) == 1 else urg0(i, a, j, b)
def uo4(p: Nat, r: Nat, q: Nat, s: Nat) -> Real:
    return (ude(p, q) * ude(r, s) - ude(p, s) * ude(r, q)) * unrm - ude(p, q) * uhh(s, r) - ude(r, s) * uhh(q, p) + ude(p, s) * uhh(q, r) + ude(r, q) * uhh(s, p) + 1 / 2 * sum(ts(q, s, a, b) * ts(p, r, a, b) for a in range(2 * nv()) for b in range(2 * nv()))
def uG1(p: Nat, q: Nat) -> Real:
    return (ude(p, q) * unrm - uhh(q, p) if q < 12 else 0) if p < 12 else 0 if q < 12 else upv(p - 12, q - 12)
def uG2(p: Nat, r: Nat, q: Nat, s: Nat) -> Real:
    return (((uo4(p, r, q, s) if s < 12 else 0) if q < 12 else 0 if s < 12 else ts(r, p, q - 12, s - 12)) if r < 12 else (0 if s < 12 else urg(p, r - 12, q, s - 12)) if q < 12 else -urg(p, r - 12, s, q - 12) if s < 12 else 0) if p < 12 else ((0 if s < 12 else -urg(r, p - 12, q, s - 12)) if q < 12 else urg(r, p - 12, s, q - 12) if s < 12 else 0) if r < 12 else (ts(s, q, p - 12, r - 12) if s < 12 else 0) if q < 12 else 0
ue1 = sum(hu(uo(p // 2), uo(q // 2)) * uG1(p, q) if p % 2 == q % 2 and uo(p // 2) % 7 == uo(q // 2) % 7 else 0 for p in range(12 + 2 * nv()) for q in range(12 + 2 * nv()))
ue2 = sum(sum(gint(uo(p // 2), uo(q // 2), uo(r // 2), uo(s // 2)) * uG2(p, r, q, s) if p % 2 == q % 2 and r % 2 == s % 2 and sel(uo(p // 2), uo(q // 2), uo(r // 2), uo(s // 2)) == 1 else 0 for s in range(12 + 2 * nv())) if p < 12 or q < 12 or r < 12 else 0 for p in range(12 + 2 * nv()) for q in range(12 + 2 * nv()) for r in range(12 + 2 * nv()))
ue3 = sum(gint(uo(6 + a), uo(6 + c), uo(6 + b), uo(6 + d)) * sum(Ta(a, b, i, j) * Tc(c, d, i, j) for i in range(6) for j in range(6)) if sel(uo(6 + a), uo(6 + c), uo(6 + b), uo(6 + d)) == 1 else 0 for a in range(nv()) for c in range(nv()) for b in range(nv()) for d in range(nv()))
assert 0 < NG() and 0 < tt(gu()) and all(uo(p) // 7 < nm(gu(), am(uo(p) % 7)) and all(p == q or uo(p) != uo(q) for q in range(6 + nv())) for p in range(6 + nv()))
assert rok(24, 12, 13, 4, 0, 1, 0, -0.000001) == 1 and rok(25, 14, 12, 4, 0.00000015, -1, 0, 0) == 1
assert show(0.99998 * (32 / tt(gu()) + 0.000144 - Eup()) * show(unrm) + ue1 + 0.99998 * (ue2 + ue3) / 2) < 0

def Elo() -> Real:
    return -91.07673
@table(NG() - 3)
def EE(g: Nat) -> Real:
    return show(e00() + 32 / tt(g) - Ec(0, 1, tt(g)) - 12 * (ka(0) + ka(1)) - cc0(g))
assert 4 < NG() and all(pot(g, 0) == 0 and pot(g, 1) == 1 and 0 < tt(g) and Elo() <= EE(g) for g in range(NG() - 3)) and 0 <= EE(0) and cst(6) <= tt(NG() - 4)
assert all(tt(g) < tt(g + 1) and -Elo() * (tt(g + 1) - tt(g)) ** 2 <= (tt(g) * sqrt(EE(g) - Elo()) + tt(g + 1) * sqrt(EE(g + 1) - Elo())) ** 2 for g in range(NG() - 4))
assert pot(NG() - 3, 0) == 2 and pot(NG() - 3, 1) == 4 and pot(NG() - 2, 0) == 3 and pot(NG() - 2, 1) == 4 and Elo() <= show(e00() - 0.004 - 12 * (ka(2) + ka(4) - 0.0039) - cc0(NG() - 3) - cc0(NG() - 2))
```

The certificate's arrays, by value or by size: gn = [46, 48, 46, 48, 46, 48, 46, 48, 1, 1, 35, 14, 0, 76, 30, 1]; gc: 16 × 76; ga0: 16 × 76; kk: 16; ks: 16; cq = [[2.375, 6.125, -0.5], [1.25, -0.25, 3.0]]; cw = [0.015625, 1.0, 3.0]; mesh: 26 × 1386; nmesh = [12, 12, 67, 67, 2, 65, 1385, 950, 1021, 1067, 2, 382, 321, 291, 197, 14, 5, 15, 5, 324, 26, 422, 28, 32, 277, 319]; cst: 9; ka = [0.13, 0.105, 0.31, 0.31, 0.006]; la = [1.185, 1.16, 1.175, 1.075, 1.25]; cm: 2919; ncm = 2918; rB1: 5 × 5 × 2918; nnd = [[5, 4, 3, 2, 0], [5, 4, 3, 2, 0], [4, 3, 2, 0, 0], [2, 1, 0, 0, 0], [0, 0, 0, 0, 0]]; node: 5 × 5 × 5; NG = 32; tt: 32; lev = [2, 2, 1, 1, 5, 5, 5, 0, 0, 0, 0, 0, 0, 0, 0, 0, 0, 5, 5, 5, 5, 5, 5, 5, 5, 5, 5, 5, 5, 3, 4, 6]; nm: 32 × 4; mo: 28 × 5 × 42266; cnt: 28 × 12; l1: 14 × 128 × 10 × 20; fd: 32 × 4 × 40 × 70; npr: 32 × 7; pr: 32 × 7 × 2 × 648; rp: 32 × 7 × 160 × 160; cp: 32 × 281; ypos: 32 × 8 × 84 × 84; ysc: 32 × 8 × 84 × 84; yblk: 32 × 8 × 13 × 3; nld = 20537613; ldh: 3 × 20537613; ldk: 3 × 20537613; ldr: 9439508; nxd = 2464058; xex: 2464058; Cd: 32 × 281; nuu: 31; npe: 31 × 7; pe: 31 × 7 × 2 × 522; pot: 31 × 2; xo: 32 × 4 × 5; emb: 7 × 60; nv = 78; uo: 84; td: 6 × 6 × 78 × 78; lko: 14 × 8 × 14 × 62 × 62; lkb: 14 × 2 × 62 × 62; rBs: 5 × 5 × 2919; rBd: 5 × 5 × 2919.

The calls to `show` printed:

```text
[1.074121804472511598760320 +/- 3.40e-25]
[-2.581837806402357979765053e-5 +/- 2.44e-24]
[-70.14125613022699604990874 +/- 5.01e-24]
[-88.41549989056743909736735 +/- 5.37e-25]
[-84.11716131197198237092061 +/- 4.89e-25]
[133.2268600371090407292495 +/- 2.22e-23]
[-89.63581954060668521138705 +/- 2.02e-24]
[-90.38979333753966619951110 +/- 2.67e-24]
[-90.68517535064596338239102 +/- 3.62e-24]
[-90.86975855008705026425067 +/- 4.49e-24]
[-90.84141258093127550896530 +/- 1.70e-24]
[-90.99341666151898725284049 +/- 2.62e-25]
[-90.87947859974420430124391 +/- 4.39e-25]
[-90.90192112620191233308264 +/- 4.62e-24]
[-90.90990688180778430366375 +/- 7.80e-25]
[-90.89013727323225371172379 +/- 1.27e-25]
[-90.90436208995261989819572 +/- 6.98e-25]
[-90.85668301529558352690336 +/- 4.54e-24]
[-90.82429244263014210674118 +/- 4.33e-24]
[-90.83655480568435833172327 +/- 2.67e-24]
[-90.84980207376513545640097 +/- 1.42e-24]
[-90.74707233453220326302468 +/- 2.75e-24]
[-90.79329313992155499970352 +/- 9.01e-25]
[-90.81005446934333542285534 +/- 1.56e-24]
[-90.79744558716199445892567 +/- 3.91e-24]
[-90.76705045692985485649059 +/- 7.82e-25]
[-90.76612253689636853995890 +/- 2.89e-24]
[-90.78004043133348918030359 +/- 4.26e-24]
[-90.76675088679555225830755 +/- 2.59e-24]
[-90.76888308541287531515974 +/- 4.81e-24]
[-90.77241891190428647796802 +/- 2.46e-24]
[-90.93667174502419959142873 +/- 3.30e-24]
```

## Proof

Comments that start with `-->` or `/->` are Lean's own output: what is new in the first goal and its hypotheses before the next tactic, apart from very long entries. In them, … is a subterm that hasn't changed since that goal or hypothesis was last shown.

```lean
-- Left out here: 1366 repetitive declarations (Config, unit, unitOf, …, overlap_wave).
section
noncomputable section
namespace B
open QM Finset Numerics Real ComplexConjugate

def zl (k : ℕ) (a b z : ℝ) : ℝ := z^k * exp (-a*z^2+2*b*z)
lemma zl_int (k) {a} (ha : 0<a) (b) : Integrable (zl k a b) := by
  have h : Trial fun z : ℝ => exp (-a*z^2+2*b*z) := Trial.exp_of_sq (by fun_prop) (half_pos ha) (2*b^2/a) (fun z => by
    rw [Real.norm_eq_abs, sq_abs, le_sub_iff_add_le, le_div_iff₀ ha]; nlinarith [sq_nonneg (a*z-2*b)])
  exact (h.tempered_mul (by fun_prop)).integrable
lemma zl_eq (k) {a} (ha : 0<a) (b) : ∫ z, zl k a b z = √(π*(1/a)) * exp (b*(b*(1/a))) * mom k (b*(1/a)) (1/a*0.5) := by
  have I := fun k => zl_int k ha b
  --> I : ∀ (k : ℕ), Integrable (zl k a b) volume
  have h0 : ∫ z, zl 0 a b z = √(π*(1/a)) * exp (b*(b*(1/a))) := by
    rw [← integral_add_right_eq_self _ (b/a), mul_one_div, ← integral_gaussian, ← integral_mul_const]
    --> ⊢ ∫ (x : ℝ), zl 0 a b (x + b / a) ∂volume = ∫ (a_1 : ℝ), rexp (-a * a_1 ^ 2) * rexp (b * (b * (1 / a)))
    congr 1; ext z; simp only [zl, pow_zero, one_mul, ← exp_add]; congr 1; field_simp; /-> z : ℝ  ⊢ (a * z + b) * (-(a * z + b) + b * 2) = -(a ^ 2 * z ^ 2) + b ^ 2 -/ ring
  have hs (k : ℕ) : ∫ z, zl (k+1) a b z = b*(1/a) * (∫ z, zl k a b z) + k*(1/a*0.5) * ∫ z, zl (k-1) a b z := by
    have := integral_eq_zero_of_hasDerivAt_of_integrable (f := zl k a b) (f' := fun z => k*zl (k-1) a b z + 2*b*zl k a b z - 2*a*zl (k+1) a b z) (fun z => by
      --> z : ℝ
      --> ⊢ HasDerivAt (zl k a b) (↑k * zl (k - 1) a b z + 2 * b * zl k a b z - 2 * a * zl (k + 1) a b z) z
      refine ((hasDerivAt_pow k z).mul ((((hasDerivAt_pow 2 z).const_mul (-a)).add ((hasDerivAt_id z).const_mul (2*b))).exp)).congr_deriv ?_
      --> ⊢ ↑k * z ^ (k - 1) * rexp (((fun y => -a * y ^ 2) + fun y => 2 * b * id y) z) + z ^ k * (rexp (((fun y => -a * y ^ 2) + fun y => 2 * b * id y) z) * (-a * (↑2 * z ^ (2 - 1)) + 2 * b * 1)) = … - 2 * a * zl (k + 1) a b z
      simp [zl]; ring) (by fun_prop) (I k)
    --> this : ∫ (x : ℝ), ↑k * zl (k - 1) a b x + 2 * b * zl k a b x - 2 * a * zl (k + 1) a b x = 0
    simp (disch := fun_prop) only [integral_add, integral_sub, integral_const_mul] at this
    --> this : ((↑k * ∫ (a_1 : ℝ), zl (k - 1) a b a_1) + 2 * b * ∫ (a_1 : ℝ), zl k a b a_1) - 2 * a * ∫ (a_1 : ℝ), zl (k + 1) a b a_1 = 0
    field_simp; /-> ⊢ (∫ (z : ℝ), zl (k + 1) a b z) * a = (b * ∫ (z : ℝ), zl k a b z) + ↑k * 0.5 * ∫ (z : ℝ), zl (k - 1) a b z -/ linarith
  rw [← h0]
  --> ⊢ ∫ (z : ℝ), zl k a b z = (∫ (z : ℝ), zl 0 a b z) * mom k (b * (1 / a)) (1 / a * 0.5)
  have g : ∀ n (i : ℕ) x y, (∫ z, zl i a b z) = (∫ z, zl 0 a b z) * x → (∫ z, zl (i+1) a b z) = (∫ z, zl 0 a b z) * y →
      ∫ z, zl (i+n+1) a b z = (∫ z, zl 0 a b z) * mgo n ((i+1)*(1/a*0.5)) (b*(1/a)) (1/a*0.5) x y := by
    intro n; induction n with
    --> ⊢ ∀ (i : ℕ) (x y : ℝ), … → … → ∫ (z : ℝ), zl (i + 0 + 1) a b z = (∫ (z : ℝ), zl 0 a b z) * mgo 0 ((↑i + 1) * (1 / a * 0.5)) (b * (1 / a)) (1 / a * 0.5) x y
    | zero => intro i x y _ h; rw [mgo]; /-> i : ℕ;  x y : ℝ;  a✝ : ∫ (z : ℝ), zl i a b z = (∫ (z : ℝ), zl 0 a b z) * x;  h : ∫ (z : ℝ), zl (i + 1) a b z = (∫ (z : ℝ), zl 0 a b z) * y  ⊢ ∫ (z : ℝ), zl (i + 0 + 1) a b z = (∫ (z : ℝ), zl 0 a b z) * if 0 = 0 then y else mgo (0 - 1) ((↑i + 1) * (1 / a * 0.5) + 1 / a * 0.5) (b * (1 / a)) (1 / a * 0.5) y (b * (1 / a) * y + (↑i + 1) * (1 / a * 0.5) * x) -/ simpa using h
    | succ n ih =>
      --> n : ℕ
      --> ih : ∀ (i : ℕ) (x y : ℝ), ∫ (z : ℝ), zl i a b z = (∫ (z : ℝ), zl 0 a b z) * x → ∫ (z : ℝ), zl (i + 1) a b z = (∫ (z : ℝ), zl 0 a b z) * y → ∫ (z : ℝ), zl (i + n + 1) a b z = (∫ (z : ℝ), zl 0 a b z) * mgo n ((↑i + 1) * (1 / a * 0.5)) (b * (1 / a)) (1 / a * 0.5) x y
      --> ⊢ ∀ (i : ℕ) (x y : ℝ), … → … → ∫ (z : ℝ), zl (i + (n + 1) + 1) a b z = (∫ (z : ℝ), zl 0 a b z) * mgo (n + 1) ((↑i + 1) * (1 / a * 0.5)) (b * (1 / a)) (1 / a * 0.5) x y
      intro i x y h h'
      --> i : ℕ;  x y : ℝ;  h : ∫ (z : ℝ), zl i a b z = (∫ (z : ℝ), zl 0 a b z) * x
      --> h' : ∫ (z : ℝ), zl (i + 1) a b z = (∫ (z : ℝ), zl 0 a b z) * y
      rw [mgo, if_neg (by omega), show i+(n+1) = i+1+n by omega, ih (i+1) y (b*(1/a)*y+(i+1)*(1/a*0.5)*x) h' (by rw [hs, h', Nat.add_sub_cancel, h]; push_cast; /-> ⊢ b * (1 / a) * ((∫ (z : ℝ), zl 0 a b z) * y) + (↑i + 1) * (1 / a * 0.5) * ((∫ (z : ℝ), zl 0 a b z) * x) = (∫ (z : ℝ), zl 0 a b z) * (b * (1 / a) * y + (↑i + 1) * (1 / a * 0.5) * x) -/ ring)]
      --> ⊢ (∫ (z : ℝ), zl 0 a b z) * mgo n ((↑(i + 1) + 1) * (1 / a * 0.5)) (b * (1 / a)) (1 / a * 0.5) y (b * (1 / a) * y + (↑i + 1) * (1 / a * 0.5) * x) = (∫ (z : ℝ), zl 0 a b z) * mgo (n + 1 - 1) ((↑i + 1) * (1 / a * 0.5) + 1 / a * 0.5) (b * (1 / a)) (1 / a * 0.5) y (b * (1 / a) * y + (↑i + 1) * (1 / a * 0.5) * x)
      congr 2; push_cast; /-> ⊢ (↑i + 1 + 1) * (1 / a * 0.5) = (↑i + 1) * (1 / a * 0.5) + 1 / a * 0.5 -/ ring
  cases k with
  --> ⊢ ∫ (z : ℝ), zl 0 a b z = (∫ (z : ℝ), zl 0 a b z) * mom 0 (b * (1 / a)) (1 / a * 0.5)
  | zero => simp [mom]
  --> ⊢ ∫ (z : ℝ), zl (k + 1) a b z = (∫ (z : ℝ), zl 0 a b z) * mom (k + 1) (b * (1 / a)) (1 / a * 0.5)
  | succ k => simpa [mom] using g k 0 1 (b*(1/a)) (by simp) (by rw [hs]; /-> ⊢ (b * (1 / a) * ∫ (z : ℝ), zl 0 a b z) + ↑0 * (1 / a * 0.5) * ∫ (z : ℝ), zl (0 - 1) a b z = (∫ (z : ℝ), zl 0 a b z) * (b * (1 / a)) -/ simp [mul_comm])

lemma zl_two (k K) {a A c : ℝ} (ha : 0<a) (hA : 0<A) (hc : 0≤c) (b B l) (hl : l = c*(1/(A+c))) :
    ∫ x, ∫ y, zl k a b x * zl K A B y * exp (-c*(x-y)^2) =
    ∑ j ∈ range (K+1), K.choose j * l^j * (∫ z, zl (K-j) (A+c) B z) * ∫ z, zl (k+j) (a+A*l) (b+B*l) z := by
  have l0 : 0 ≤ l := by rw [hl]; /-> ⊢ 0 ≤ c * (1 / (A + c)) -/ positivity
  simp_rw [← integral_const_mul (_ * ∫ _, _)]
  --> ⊢ … = ∑ x ∈ range (K + 1), ∫ (a_1 : ℝ), (↑(K.choose x) * l ^ x * ∫ (z : ℝ), zl (K - x) (A + c) B z) * zl (k + x) (a + A * l) (b + B * l) a_1
  rw [← integral_finsetSum _ fun j _ => (zl_int _ (by positivity) _).const_mul _]
  --> ⊢ … = ∫ (a_1 : ℝ), ∑ i ∈ range (K + 1), (↑(K.choose i) * l ^ i * ∫ (z : ℝ), zl (K - i) (A + c) B z) * zl (k + i) (a + A * l) (b + B * l) a_1
  congr 1; ext x
  --> x : ℝ  ⊢ ∫ (y : ℝ), … = ∑ i ∈ range (K + 1), … * zl (k + i) (a + A * l) (b + B * l) x
  simp_rw [← integral_const_mul, ← integral_mul_const]
  --> ⊢ … = ∑ x_1 ∈ range (K + 1), ∫ (a_1 : ℝ), ↑(K.choose x_1) * l ^ x_1 * zl (K - x_1) (A + c) B a_1 * zl (k + x_1) (a + A * l) (b + B * l) x
  rw [← integral_finsetSum _ fun j _ => ((zl_int _ (by positivity) _).const_mul _).mul_const _, ← integral_add_left_eq_self _ (l*x)]
  --> ⊢ ∫ (x_1 : ℝ), zl k a b x * zl K A B (l * x + x_1) * rexp (-c * (x - (l * x + x_1)) ^ 2) ∂volume = ∫ (a_1 : ℝ), ∑ i ∈ range (K + 1), ↑(K.choose i) * l ^ i * zl (K - i) (A + c) B a_1 * zl (k + i) (a + A * l) (b + B * l) x
  congr 1; ext y
  --> y : ℝ
  --> ⊢ zl k a b x * zl K A B (l * x + y) * rexp (-c * (x - (l * x + y)) ^ 2) = ∑ i ∈ range (K + 1), ↑(K.choose i) * l ^ i * zl (K - i) (A + c) B y * …
  have e : exp (-a*x^2+2*b*x) * exp (-A*(l*x+y)^2+2*B*(l*x+y)) * exp (-c*(x-(l*x+y))^2) = exp (-(A+c)*y^2+2*B*y) * exp (-(a+A*l)*x^2+2*(b+B*l)*x) := by
    simp only [← exp_add]; congr 1; subst hl; field_simp; /-> l0 : 0 ≤ c * (1 / (A + c))  ⊢ x * (-(a * x) + 2 * b) * (A + c) ^ 2 + (x * c + (A + c) * y) * (-(A * (x * c + (A + c) * y)) + 2 * (A + c) * B) + -(c * (x * (A + c) - (x * c + (A + c) * y)) ^ 2) = (A + c) * ((A + c) * y * (-((A + c) * y) + 2 * B) + x * (-(x * (a * (A + c) + A * c)) + 2 * (b * (A + c) + c * B))) -/ ring
  simp only [zl]; rw [add_pow _ _ K]; simp only [sum_mul, mul_sum]
  --> ⊢ ∑ i ∈ range (K + 1), x ^ k * rexp (-a * x ^ 2 + 2 * b * x) * ((l * x) ^ i * y ^ (K - i) * ↑(K.choose i) * rexp (-A * (l * x + y) ^ 2 + 2 * B * (l * x + y))) * rexp (-c * (x - (l * x + y)) ^ 2) = ∑ i ∈ range (K + 1), ↑(K.choose i) * l ^ i * (y ^ (K - i) * rexp (-(A + c) * y ^ 2 + 2 * B * y)) * (x ^ (k + i) * rexp (-(a + A * l) * x ^ 2 + 2 * (b + B * l) * x))
  refine sum_congr rfl fun j _ => ?_
  --> j : ℕ;  x✝ : j ∈ range (K + 1)
  --> ⊢ … * ((l * x) ^ j * y ^ (K - j) * ↑(K.choose j) * …) * rexp (-c * (x - (l * x + y)) ^ 2) = ↑(K.choose j) * l ^ j * (y ^ (K - j) * rexp (-(A + c) * y ^ 2 + 2 * B * y)) * (x ^ (k + j) * …)
  linear_combination (x^k*(l*x)^j*y^(K-j)*K.choose j) * e

def pl (i j : ℕ) (a : ℝ) (w : ℂ) : ℂ := w^i * conj w^j * (exp (-a*‖w‖^2) : ℝ)
lemma pl_int (i j) {a} (ha : 0<a) : Integrable (pl i j a) := by
  have : Trial fun w : ℂ => ‖w‖^i*‖w‖^j*exp (-a*‖w‖^2) := by fun_prop (disch := positivity)
  refine this.integrable.mono' (Continuous.aestronglyMeasurable (by unfold pl; fun_prop)) (.of_forall fun w => ?_)
  simp [pl, -Complex.ofReal_exp]
def pm (i j : ℕ) (a : ℝ) : ℝ := if i=j then π * i.factorial * (1/a)^(i+1) else 0
lemma pl_eq (i j) {a} (ha : 0<a) : ∫ w, pl i j a w = pm i j a := by
  unfold pm; split_ifs with h
  --> h : i = j  ⊢ ∫ (w : ℂ), pl i j a w = ↑(π * ↑i.factorial * (1 / a) ^ (i + 1))
  · subst h
    --> ⊢ ∫ (w : ℂ), pl i i a w = ↑(π * ↑i.factorial * (1 / a) ^ (i + 1))
    have := Complex.integral_rpow_mul_exp_neg_mul_rpow (p := 2) (q := (2*i:ℕ)) (by norm_num) (by linarith [Nat.cast_nonneg (α := ℝ) (2*i)]) ha
    --> this : ∫ (x : ℂ), ‖x‖ ^ ↑(2 * i) * rexp (-a * ‖x‖ ^ 2) = 2 * π / 2 * a ^ (-(↑(2 * i) + 2) / 2) * Gamma ((↑(2 * i) + 2) / 2)
    rw [show -(((2*i:ℕ):ℝ)+2)/2 = -((i+1:ℕ):ℝ) by push_cast; ring, show (((2*i:ℕ):ℝ)+2)/2 = i+1 by push_cast; ring, Gamma_nat_eq_factorial, rpow_neg ha.le] at this
    --> this : ∫ (x : ℂ), ‖x‖ ^ ↑(2 * i) * rexp (-a * ‖x‖ ^ 2) = 2 * π / 2 * (a ^ ↑(i + 1))⁻¹ * ↑i.factorial
    simp only [rpow_natCast, rpow_two] at this
    --> this : ∫ (x : ℂ), ‖x‖ ^ (2 * i) * rexp (-a * ‖x‖ ^ 2) = 2 * π / 2 * (a ^ (i + 1))⁻¹ * ↑i.factorial
    trans ((∫ w : ℂ, ‖w‖^(2*i)*exp (-a*‖w‖^2) : ℝ) : ℂ)
    --> ⊢ ∫ (w : ℂ), pl i i a w = ↑(∫ (w : ℂ), ‖w‖ ^ (2 * i) * rexp (-a * ‖w‖ ^ 2))
    · rw [← integral_complex_ofReal]; congr 1; ext w; /-> w : ℂ  ⊢ pl i i a w = ↑(‖w‖ ^ (2 * i) * rexp (-a * ‖w‖ ^ 2)) -/ simp [pl, ← mul_pow, Complex.mul_conj', pow_mul]
    --> ⊢ ↑(∫ (w : ℂ), ‖w‖ ^ (2 * i) * rexp (-a * ‖w‖ ^ 2)) = ↑(π * ↑i.factorial * (1 / a) ^ (i + 1))
    rw [this]; congr 1; rw [one_div, inv_pow]; /-> ⊢ 2 * π / 2 * (a ^ (i + 1))⁻¹ * ↑i.factorial = π * ↑i.factorial * (a ^ (i + 1))⁻¹ -/ ring
  --> h : ¬i = j  ⊢ ∫ (w : ℂ), pl i j a w = ↑0
  · let u := Circle.exp (π/(i-j))
    have n : (i:ℂ)-j ≠ 0 := sub_ne_zero.2 (mod_cast h)
    have e : (u:ℂ)^i * conj (u:ℂ)^j = -1 := by
      simp only [u, Circle.coe_exp, ← Complex.exp_conj, ← Complex.exp_nat_mul, ← Complex.exp_add, ← Complex.exp_pi_mul_I]
      --> ⊢ Complex.exp (↑i * (↑(π / (↑i - ↑j)) * Complex.I) + ↑j * (starRingEnd ℂ) (↑(π / (↑i - ↑j)) * Complex.I)) = Complex.exp (↑π * Complex.I)
      congr 1; simp; field_simp; /-> ⊢ ↑i + -↑j = ↑i - ↑j -/ ring
    have := (rotation u).measurePreserving.integral_comp (rotation u).toHomeomorph.measurableEmbedding (pl i j a)
    --> this : ∫ (x : ℂ), pl i j a ((rotation u) x) ∂volume = ∫ (y : ℂ), pl i j a y ∂volume
    have f w : pl i j a (rotation u w) = -pl i j a w := by
      simp only [pl, rotation_apply, norm_mul, Circle.norm_coe, one_mul, map_mul, mul_pow]
      --> ⊢ ↑u ^ i * w ^ i * ((starRingEnd ℂ) ↑u ^ j * (starRingEnd ℂ) w ^ j) * ↑(rexp (-a * ‖w‖ ^ 2)) = -(w ^ i * (starRingEnd ℂ) w ^ j * ↑(rexp (-a * ‖w‖ ^ 2)))
      linear_combination (w^i * conj w^j * (exp (-a*‖w‖^2) : ℝ)) * e
    simp only [f, integral_neg] at this; push_cast; /-> this : -∫ (a_1 : ℂ), pl i j a a_1 ∂volume = ∫ (a_1 : ℂ), pl i j a a_1 ∂volume  ⊢ ∫ (w : ℂ), pl i j a w = 0 -/ linear_combination (-1/2) * this
lemma pl_two (n m N M) {a A c : ℝ} (ha : 0<a) (hA : 0<A) (hc : 0≤c) (l) (hl : l = c*(1/(A+c))) :
    ∫ x, ∫ y, pl n m a x * pl N M A y * (exp (-c*‖x-y‖^2) : ℝ) =
    (∑ i ∈ range (N+1), ∑ j ∈ range (M+1), N.choose i * M.choose j * l^(N-i) * l^(M-j) * pm i j (A+c) * pm (n+(N-i)) (m+(M-j)) (a+A*l) : ℝ) := by
  have l0 : 0 ≤ l := by rw [hl]; positivity
  have h1 : 0 < A+c := by positivity
  have h2 : 0 < a+A*l := by positivity
  rw [← sum_product']
  --> ⊢ … = ↑(∑ x ∈ range (N + 1) ×ˢ range (M + 1), ↑(N.choose x.1) * ↑(M.choose x.2) * l ^ (N - x.1) * l ^ (M - x.2) * pm x.1 x.2 (A + c) * pm (n + (N - x.1)) (m + (M - x.2)) (a + A * l))
  simp only [Complex.ofReal_sum, Complex.ofReal_mul, ← pl_eq _ _ h2, ← integral_const_mul]
  --> ⊢ … = ∑ x ∈ range (N + 1) ×ˢ range (M + 1), ∫ (a_1 : ℂ), ↑↑(N.choose x.1) * ↑↑(M.choose x.2) * ↑(l ^ (N - x.1)) * ↑(l ^ (M - x.2)) * ↑(pm x.1 x.2 (A + c)) * pl (n + (N - x.1)) (m + (M - x.2)) (a + A * l) a_1
  rw [← integral_finsetSum _ fun j _ => (pl_int _ _ h2).const_mul _]
  --> ⊢ … = ∫ (a_1 : ℂ), ∑ i ∈ range (N + 1) ×ˢ range (M + 1), ↑↑(N.choose i.1) * ↑↑(M.choose i.2) * ↑(l ^ (N - i.1)) * ↑(l ^ (M - i.2)) * ↑(pm i.1 i.2 (A + c)) * pl (n + (N - i.1)) (m + (M - i.2)) (a + A * l) a_1
  congr 1; ext x
  --> x : ℂ
  --> ⊢ ∫ (y : ℂ), … = ∑ i ∈ range (N + 1) ×ˢ range (M + 1), … * pl (n + (N - i.1)) (m + (M - i.2)) (a + A * l) x
  simp_rw [← pl_eq _ _ h1, ← integral_const_mul, ← integral_mul_const]
  --> ⊢ … = ∑ x_1 ∈ range (N + 1) ×ˢ range (M + 1), ∫ (a_1 : ℂ), ↑↑(N.choose x_1.1) * ↑↑(M.choose x_1.2) * ↑(l ^ (N - x_1.1)) * ↑(l ^ (M - x_1.2)) * pl x_1.1 x_1.2 (A + c) a_1 * pl (n + (N - x_1.1)) (m + (M - x_1.2)) (a + A * l) x
  rw [← integral_finsetSum _ fun j _ => ((pl_int _ _ h1).const_mul _).mul_const _, ← integral_add_right_eq_self _ (l*x)]
  --> ⊢ ∫ (x_1 : ℂ), pl n m a x * pl N M A (x_1 + ↑l * x) * ↑(rexp (-c * ‖x - (x_1 + ↑l * x)‖ ^ 2)) ∂volume = ∫ (a_1 : ℂ), ∑ i ∈ range (N + 1) ×ˢ range (M + 1), ↑↑(N.choose i.1) * ↑↑(M.choose i.2) * ↑(l ^ (N - i.1)) * ↑(l ^ (M - i.2)) * pl i.1 i.2 (A + c) a_1 * pl (n + (N - i.1)) (m + (M - i.2)) (a + A * l) x
  congr 1; ext y
  --> y : ℂ
  --> ⊢ pl n m a x * pl N M A (y + ↑l * x) * ↑(rexp (-c * ‖x - (y + ↑l * x)‖ ^ 2)) = ∑ i ∈ range (N + 1) ×ˢ range (M + 1), … * pl i.1 i.2 (A + c) y * …
  have e : ((exp (-a*‖x‖^2) * exp (-A*‖y+l*x‖^2) * exp (-c*‖x-(y+l*x)‖^2) : ℝ) : ℂ) = (exp (-(A+c)*‖y‖^2) * exp (-(a+A*l)*‖x‖^2) : ℝ) := by
    simp only [← exp_add]; congr 2; simp [Complex.sq_norm, Complex.normSq_apply]; subst hl; field_simp; /-> l0 : 0 ≤ c * (1 / (A + c));  h2 : 0 < a + A * (c * (1 / (A + c)))  ⊢ -(a * (x.re ^ 2 + x.im ^ 2) * (A + c) ^ 2) + -(A * ((y.re * (A + c) + x.re * c) ^ 2 + ((A + c) * y.im + x.im * c) ^ 2)) + -(c * ((x.re * (A + c) - (y.re * (A + c) + x.re * c)) ^ 2 + (x.im * (A + c) - ((A + c) * y.im + x.im * c)) ^ 2)) = (A + c) * ((A + c) * (-c + -A) * (y.re ^ 2 + y.im ^ 2) + (x.re ^ 2 + x.im ^ 2) * (-(A * c) + -(a * (A + c)))) -/ ring
  simp only [pl, map_add, map_mul, Complex.conj_ofReal]; rw [add_pow _ _ N, add_pow _ _ M, sum_mul_sum, ← sum_product']; simp only [sum_mul, mul_sum]
  refine sum_congr rfl fun j _ => ?_
  --> j : ℕ × ℕ;  x✝ : j ∈ range (N + 1) ×ˢ range (M + 1)  ⊢ (long)
  simp only [Complex.ofReal_mul, Complex.ofReal_pow, Complex.ofReal_natCast] at e ⊢
  --> e : ↑(rexp (-a * ‖x‖ ^ 2)) * ↑(rexp (-A * ‖y + ↑l * x‖ ^ 2)) * ↑(rexp (-c * ‖x - (y + ↑l * x)‖ ^ 2)) = ↑(rexp (-(A + c) * ‖y‖ ^ 2)) * ↑(rexp (-(a + A * l) * ‖x‖ ^ 2))
  --> ⊢ (long)
  linear_combination (x^n*conj x^m*y^j.1*(l*x)^(N-j.1)*N.choose j.1*conj y^j.2*(l*conj x)^(M-j.2)*M.choose j.2) * e

def ww (x : Space) : ℂ := (x 0 : ℂ) + (x 1 : ℂ) * Complex.I
def rr (x : Space) : ℝ := x 0^2+x 1^2
lemma ww_norm (x) : ‖ww x‖^2 = rr x := by simp [ww, rr, Complex.sq_norm, Complex.normSq_add_mul_I]
lemma ww_conj (x) : (rr x : ℂ) = ww x * conj (ww x) := by simp [Complex.mul_conj', ← ww_norm]
lemma nsq (x : Space) : ‖x‖^2 = rr x + x 2^2 := by simp [EuclideanSpace.real_norm_sq_eq, Fin.sum_univ_three, rr]
lemma split (F : ℂ → ℂ) (G : ℝ → ℝ) : ∫ x : Space, F (ww x) * G (x 2) = (∫ w, F w) * (∫ z, G z : ℝ) := by
  rw [mul_comm, ← integral_complex_ofReal, ← Complex.volume_preserving_equiv_pi.symm.integral_comp' F, ← integral_prod_mul,
    ← Measure.volume_eq_prod, ← (volume_preserving_piFinSuccAbove (fun _ : Fin 3 => ℝ) 2).integral_comp',
    ← (EuclideanSpace.volume_preserving_symm_measurableEquiv_toLp (Fin 3)).integral_comp']
  congr 1; ext x; rw [mul_comm]; rfl

structure Mo where
  (a b : ℝ) (n k : ℕ)
def ev (u : Mo) (x : Space) : ℝ := rr x^u.n * x 2^u.k * exp (-u.a*(rr x+x 2^2)+2*u.b*x 2)
def hm (m : ℤ) (x : Space) : ℂ := ww x^m.toNat * conj (ww x)^(-m).toNat
lemma ev_trial {u : Mo} (ha : 0<u.a) : Trial (ev u) := by
  have h : Trial fun x : Space => exp (-u.a*(rr x+x 2^2)+2*u.b*x 2) := Trial.exp_of_sq (by unfold rr; fun_prop) (half_pos ha) (2*u.b^2/u.a) (fun x => by
    --> x : Space
    --> ⊢ -u.a * (rr x + x.ofLp 2 ^ 2) + 2 * u.b * x.ofLp 2 ≤ 2 * u.b ^ 2 / u.a - u.a / 2 * ‖x‖ ^ 2
    have : 0 ≤ u.a^2*rr x := by unfold rr; /-> ⊢ 0 ≤ u.a ^ 2 * (x.ofLp 0 ^ 2 + x.ofLp 1 ^ 2) -/ positivity
    rw [nsq, le_sub_iff_add_le, le_div_iff₀ ha]; /-> ⊢ (-u.a * (rr x + x.ofLp 2 ^ 2) + 2 * u.b * x.ofLp 2 + u.a / 2 * (rr x + x.ofLp 2 ^ 2)) * u.a ≤ 2 * u.b ^ 2 -/ nlinarith [sq_nonneg (u.a*x 2-2*u.b)])
  exact h.tempered_mul (by unfold rr; /-> ⊢ Tempered fun x => (x.ofLp 0 ^ 2 + x.ofLp 1 ^ 2) ^ u.n * x.ofLp 2 ^ u.k -/ fun_prop)
lemma hm_ev (m u x) : hm m x * ev u x = pl (u.n+m.toNat) (u.n+(-m).toNat) u.a (ww x) * zl u.k u.a u.b (x 2) := by
  simp only [hm, ev, pl, zl, ww_norm, mul_add, exp_add, Complex.ofReal_mul, Complex.ofReal_pow, ww_conj]; /-> ⊢ ww x ^ m.toNat * (starRingEnd ℂ) (ww x) ^ (-m).toNat * ((ww x * (starRingEnd ℂ) (ww x)) ^ u.n * ↑(x.ofLp 2) ^ u.k * (↑(rexp (-u.a * rr x)) * ↑(rexp (-u.a * x.ofLp 2 ^ 2)) * ↑(rexp (2 * u.b * x.ofLp 2)))) = ww x ^ (u.n + m.toNat) * (starRingEnd ℂ) (ww x) ^ (u.n + (-m).toNat) * ↑(rexp (-u.a * rr x)) * (↑(x.ofLp 2) ^ u.k * (↑(rexp (-u.a * x.ofLp 2 ^ 2)) * ↑(rexp (2 * u.b * x.ofLp 2)))) -/ ring
lemma wtemp (i j : ℕ) : (Tempered fun x => (ww x^i*conj (ww x)^j).re) ∧ Tempered fun x => (ww x^i*conj (ww x)^j).im := by
  have h (i : ℕ) : (Tempered fun x => (ww x^i).re) ∧ Tempered fun x => (ww x^i).im := by
    induction i with
    --> ⊢ (Tempered fun x => (ww x ^ 0).re) ∧ Tempered fun x => (ww x ^ 0).im
    | zero => simp; /-> ⊢ (Tempered fun x => 1) ∧ Tempered fun x => 0 -/ constructor <;> fun_prop
    | succ i h =>
      --> h : (Tempered fun x => (ww x ^ i).re) ∧ Tempered fun x => (ww x ^ i).im
      --> ⊢ (Tempered fun x => (ww x ^ (i + 1)).re) ∧ Tempered fun x => (ww x ^ (i + 1)).im
      have a : Tempered fun x => (ww x).re := by simp [ww]; /-> ⊢ Tempered fun x => x.ofLp 0 -/ fun_prop
      have b : Tempered fun x => (ww x).im := by simp [ww]; /-> ⊢ Tempered fun x => x.ofLp 1 -/ fun_prop
      exact ⟨(h.1.mul a).sub (h.2.mul b), (h.1.mul b).add (h.2.mul a)⟩
  simp only [← map_pow]
  --> ⊢ (Tempered fun x => (ww x ^ i * (starRingEnd ℂ) (ww x ^ j)).re) ∧ Tempered fun x => (ww x ^ i * (starRingEnd ℂ) (ww x ^ j)).im
  exact ⟨((h i).1.mul (h j).1).sub ((h i).2.mul (h j).2.neg), ((h i).1.mul (h j).2.neg).add ((h i).2.mul (h j).1)⟩
lemma hm_int (m) {u : Mo} (ha : 0<u.a) : Integrable fun x => hm m x * ev u x := by
  rw [← Integrable.re_im_iff]
  --> ⊢ Integrable (fun x => RCLike.re (hm m x * ↑(ev u x))) volume ∧ Integrable (fun x => RCLike.im (hm m x * ↑(ev u x))) volume
  simp only [RCLike.re_to_complex, RCLike.im_to_complex, Complex.re_mul_ofReal, Complex.im_mul_ofReal]
  --> ⊢ Integrable (fun x => (hm m x).re * ev u x) volume ∧ Integrable (fun x => (hm m x).im * ev u x) volume
  exact ⟨((ev_trial ha).tempered_mul (wtemp _ _).1).integrable, ((ev_trial ha).tempered_mul (wtemp _ _).2).integrable⟩
def hr (c : ℂ) (m : ℤ) (x : Space) : ℝ := (c*hm m x).re
@[fun_prop] lemma hr_temp (c m) : Tempered (hr c m) := ((Tempered.const c.re).mul (wtemp _ _).1).sub ((Tempered.const c.im).mul (wtemp _ _).2)
lemma base1 (c m) {u : Mo} (ha : 0<u.a) : ∫ x, hr c m x * ev u x = if m=0 then c.re * int1 u.a u.b u.n u.k else 0 := by
  have := integral_re ((hm_int m ha).const_mul c)
  --> this : ∫ (x : Space), RCLike.re (c * (hm m x * ↑(ev u x))) = RCLike.re (∫ (x : Space), c * (hm m x * ↑(ev u x)))
  simp only [RCLike.re_to_complex] at this
  --> this : ∫ (x : Space), (c * (hm m x * ↑(ev u x))).re = (∫ (x : Space), c * (hm m x * ↑(ev u x))).re
  conv_lhs at this => simp only [← mul_assoc, Complex.re_mul_ofReal]
  --> this : ∫ (x : Space), (c * hm m x).re * ev u x = (∫ (x : Space), c * (hm m x * ↑(ev u x))).re
  simp only [hr]; rw [this, integral_const_mul]; simp only [hm_ev]
  --> ⊢ (c * ∫ (a : Space), pl (u.n + m.toNat) (u.n + (-m).toNat) u.a (ww a) * ↑(zl u.k u.a u.b (a.ofLp 2))).re = …
  rw [split, pl_eq _ _ ha, zl_eq _ ha, ← Complex.ofReal_mul, Complex.re_mul_ofReal, pm]
  --> ⊢ c.re * ((if u.n + m.toNat = u.n + (-m).toNat then π * ↑(u.n + m.toNat).factorial * (1 / u.a) ^ (u.n + m.toNat + 1) else 0) * (√(π * (1 / u.a)) * rexp (u.b * (u.b * (1 / u.a))) * mom u.k (u.b * (1 / u.a)) (1 / u.a * 0.5))) = …
  by_cases h : m=0
  --> h : m = 0
  · subst h; /-> this : ∫ (x : Space), (c * hm 0 x).re * ev u x = (∫ (x : Space), c * (hm 0 x * ↑(ev u x))).re  ⊢ c.re * ((if u.n + Int.toNat 0 = u.n + (-0).toNat then π * ↑(u.n + Int.toNat 0).factorial * (1 / u.a) ^ (u.n + Int.toNat 0 + 1) else 0) * …) = if 0 = 0 then c.re * int1 u.a u.b u.n u.k else 0 -/ simp [int1, fac]
  --> h : ¬m = 0
  · rw [if_neg (by omega)]; /-> ⊢ c.re * (0 * …) = … -/ simp [h]
def h2 (c : ℂ) (m m' : ℤ) (y : Config 2) : ℝ := (c*hm m (y 0)*hm m' (y 1)).re
@[fun_prop] lemma h2_temp (c m m') : Tempered (h2 c m m') := by
  have : h2 c m m' = fun y => hr c m (y 0) * hr 1 m' (y 1) - hr (Complex.I*c) m (y 0) * hr Complex.I m' (y 1) := by
    ext y; simp [h2, hr]; /-> y : Config 2  ⊢ (c.re * (hm m (y 0)).re - c.im * (hm m (y 0)).im) * (hm m' (y 1)).re - (c.re * (hm m (y 0)).im + c.im * (hm m (y 0)).re) * (hm m' (y 1)).im = (c.re * (hm m (y 0)).re - c.im * (hm m (y 0)).im) * (hm m' (y 1)).re + (-(c.im * (hm m (y 0)).re) - c.re * (hm m (y 0)).im) * (hm m' (y 1)).im -/ ring
  rw [this]; /-> ⊢ Tempered fun y => hr c m (y 0) * hr 1 m' (y 1) - hr (Complex.I * c) m (y 0) * hr Complex.I m' (y 1) -/ fun_prop
lemma cfg2 (F : Space → Space → ℝ) : ∫ y : Config 2, F (y 0) (y 1) = ∫ p : Space × Space, F p.1 p.2 :=
  (volume_preserving_finTwoArrow Space).integral_comp' fun p => F p.1 p.2
def I2 (d : ℕ) (c : ℝ) (u v : Mo) : ℝ := π^3 * int2 d c u.a u.b u.n u.k v.a v.b v.n v.k
lemma base2 (z m m') {u v : Mo} {c : ℝ} (hu : 0<u.a) (hv : 0<v.a) (hc : 0≤c) :
    ∫ y, exp (-c*‖y 0-y 1‖^2) * h2 z m m' y * (ev u (y 0) * ev v (y 1)) = if m+m'=0 then z.re * I2 m.natAbs c u v else 0 := by
  have I : Integrable (fun p : Space × Space => (exp (-c*‖p.1-p.2‖^2) : ℝ) * ((hm m p.1*ev u p.1)*(hm m' p.2*ev v p.2))) (volume.prod volume) :=
    ((hm_int m hu).mul_prod (hm_int m' hv)).bdd_mul (c := 1) (Continuous.aestronglyMeasurable (by fun_prop)) (.of_forall fun p => by
      --> p : Space × Space  ⊢ ‖↑(rexp (-c * ‖p.1 - p.2‖ ^ 2))‖ ≤ 1
      simp [-Complex.ofReal_exp]; /-> ⊢ 0 ≤ c * ‖p.1 - p.2‖ ^ 2 -/ positivity)
  refine (cfg2 fun x y => exp (-c*‖x-y‖^2) * (z*hm m x*hm m' y).re * (ev u x*ev v y)).trans (Eq.trans ?_ ((integral_re (I.const_mul z)).trans ?_))
  --> ⊢ ∫ (p : Space × Space), rexp (-c * ‖p.1 - p.2‖ ^ 2) * (z * hm m p.1 * hm m' p.2).re * (ev u p.1 * ev v p.2) = ∫ (x : Space × Space), RCLike.re (z * (↑(rexp (-c * ‖x.1 - x.2‖ ^ 2)) * (hm m x.1 * ↑(ev u x.1) * (hm m' x.2 * ↑(ev v x.2))))) ∂volume.prod volume
  · congr 1; ext p; simp [-Complex.ofReal_exp]; /-> p : Space × Space  ⊢ (long) -/ ring
  --> ⊢ RCLike.re (∫ (x : Space × Space), z * (↑(rexp (-c * ‖x.1 - x.2‖ ^ 2)) * (hm m x.1 * ↑(ev u x.1) * (hm m' x.2 * ↑(ev v x.2)))) ∂volume.prod volume) = …
  rw [integral_const_mul, integral_prod _ I]
  --> ⊢ RCLike.re (z * ∫ (x : Space) (y : Space), ↑(rexp (-c * ‖(x, y).1 - (x, y).2‖ ^ 2)) * (hm m (x, y).1 * ↑(ev u (x, y).1) * (hm m' (x, y).2 * ↑(ev v (x, y).2)))) = …
  have e (x : Space) i j i' j' : ∫ y : Space, (exp (-c*‖x-y‖^2) : ℝ) * ((pl i j u.a (ww x)*zl u.k u.a u.b (x 2))*(pl i' j' v.a (ww y)*zl v.k v.a v.b (y 2))) =
      (∫ y, pl i j u.a (ww x)*pl i' j' v.a y*(exp (-c*‖ww x-y‖^2) : ℝ)) * (∫ y, zl u.k u.a u.b (x 2)*zl v.k v.a v.b y*exp (-c*(x 2-y)^2) : ℝ) := by
    rw [← split]; congr 1; ext y
    --> y : Space
    --> ⊢ … = pl i j u.a (ww x) * pl i' j' v.a (ww y) * ↑(rexp (-c * ‖ww x - ww y‖ ^ 2)) * ↑(zl u.k u.a u.b (x.ofLp 2) * zl v.k v.a v.b (y.ofLp 2) * rexp (-c * (x.ofLp 2 - y.ofLp 2) ^ 2))
    rw [show ww x-ww y = ww (x-y) by simp [ww]; ring, ww_norm, nsq, mul_add, exp_add]; simp only [Complex.ofReal_mul, PiLp.sub_apply]; /-> ⊢ ↑(rexp (-c * rr (x - y))) * ↑(rexp (-c * (x.ofLp 2 - y.ofLp 2) ^ 2)) * … = … * ↑(rexp (-c * rr (x - y))) * (↑(zl u.k u.a u.b (x.ofLp 2)) * ↑(zl v.k v.a v.b (y.ofLp 2)) * ↑(rexp (-c * (x.ofLp 2 - y.ofLp 2) ^ 2))) -/ ring
  simp only [hm_ev, e]
  --> ⊢ RCLike.re (z * ∫ (x : Space), (∫ (y : ℂ), pl (u.n + m.toNat) (u.n + (-m).toNat) u.a (ww x) * pl (v.n + m'.toNat) (v.n + (-m').toNat) v.a y * ↑(rexp (-c * ‖ww x - y‖ ^ 2))) * ↑(∫ (y : ℝ), zl u.k u.a u.b (x.ofLp 2) * zl v.k v.a v.b y * rexp (-c * (x.ofLp 2 - y) ^ 2))) = …
  rw [split (fun w => ∫ y, pl _ _ u.a w*pl _ _ v.a y*(exp (-c*‖w-y‖^2) : ℝ)) (fun x => ∫ y, zl u.k u.a u.b x*zl v.k v.a v.b y*exp (-c*(x-y)^2)),
    pl_two _ _ _ _ hu hv hc _ rfl, zl_two _ _ hu hv hc _ _ _ rfl, ← Complex.ofReal_mul, RCLike.re_to_complex, Complex.re_mul_ofReal]
  simp (disch := positivity) only [zl_eq]
  simp only [I2, int2, cho, fac, Nat.cast_one, pm]
  have p1 : 0 ≤ 1/(u.a+v.a*(c*(1/(v.a+c)))) := by positivity
  generalize 1/(u.a+v.a*(c*(1/(v.a+c)))) = s at p1 ⊢
  --> s : ℝ;  p1 : 0 ≤ s  ⊢ (long)
  generalize 1/(v.a+c) = S
  --> S : ℝ  ⊢ (long)
  generalize c*S = l
  --> l : ℝ  ⊢ (long)
  split_ifs with h
  --> h : m + m' = 0  ⊢ (long)
  · congr 1
    obtain rfl : m' = -m := by omega
    rw [← sum_subset (s₁ := range (v.n+1)) (range_subset_range.2 (by omega)) (fun i _ hi => sum_eq_zero fun j hj => by
      --> i : ℕ;  x✝ : i ∈ range (v.n + (-m).toNat + 1);  hi : i ∉ range (v.n + 1);  j : ℕ
      --> hj : j ∈ range (v.n + (- -m).toNat + 1)
      --> ⊢ ((↑((v.n + (-m).toNat).choose i) * ↑((v.n + (- -m).toNat).choose j) * l ^ (v.n + (-m).toNat - i) * l ^ (v.n + (- -m).toNat - j) * if i = j then π * ↑i.factorial * S ^ (i + 1) else 0) * if u.n + m.toNat + (v.n + (-m).toNat - i) = u.n + (-m).toNat + (v.n + (- -m).toNat - j) then π * ↑(u.n + m.toNat + (v.n + (-m).toNat - i)).factorial * s ^ (u.n + m.toNat + (v.n + (-m).toNat - i) + 1) else 0) = 0
      simp only [mem_range] at *; rw [if_neg (by omega)]; simp)]
    rw [mul_assoc (_ * exp _), sum_mul_sum, sum_mul_sum]; simp only [mul_sum]
    refine sum_congr rfl fun i hi => sum_congr rfl fun j _ => ?_
    --> i : ℕ;  hi : i ∈ range (v.n + 1);  j : ℕ;  x✝ : j ∈ range (v.k + 1)  ⊢ (long)
    rw [mem_range] at hi
    --> hi : i < v.n + 1  ⊢ (long)
    rw [sum_eq_single_of_mem i (by simp; omega) (fun b _ h => by simp [h.symm]), if_pos rfl, if_pos (by omega), sqrt_mul pi_pos.le, sqrt_mul pi_pos.le, sqrt_mul p1, exp_add,
      show u.n+m.toNat+(v.n+(-m).toNat-i) = u.n+(v.n-i)+m.natAbs by omega,
      show π^3 = π^2*(√π*√π) by rw [mul_self_sqrt pi_pos.le]; /-> ⊢ π ^ 3 = π ^ 2 * π -/ ring]
    obtain ⟨d, rfl | rfl⟩ := m.eq_nat_or_neg <;>
      simp only [neg_neg, Int.toNat_natCast, Int.toNat_neg_natCast, Int.natAbs_neg, Int.natAbs_natCast, add_zero, show v.n+d-i = v.n-i+d by omega] <;> ring
  --> h : ¬m + m' = 0  ⊢ (long)
  · rw [sum_eq_zero fun i hi => sum_eq_zero fun j hj => ?_]; /-> ⊢ z.re * (0 * ∑ x ∈ range (v.k + 1), ↑(v.k.choose x) * l ^ x * (√(π * S) * rexp (v.b * (v.b * S)) * mom (v.k - x) (v.b * S) (S * 0.5)) * (√(π * s) * rexp ((u.b + v.b * l) * ((u.b + v.b * l) * s)) * mom (u.k + x) ((u.b + v.b * l) * s) (s * 0.5))) = 0 -/ simp
    --> i : ℕ;  hi : i ∈ range (v.n + m'.toNat + 1);  j : ℕ;  hj : j ∈ range (v.n + (-m').toNat + 1)
    --> ⊢ ((↑((v.n + m'.toNat).choose i) * ↑((v.n + (-m').toNat).choose j) * l ^ (v.n + m'.toNat - i) * l ^ (v.n + (-m').toNat - j) * if i = j then π * ↑i.factorial * S ^ (i + 1) else 0) * if u.n + m.toNat + (v.n + m'.toNat - i) = u.n + (-m).toNat + (v.n + (-m').toNat - j) then π * ↑(u.n + m.toNat + (v.n + m'.toNat - i)).factorial * s ^ (u.n + m.toNat + (v.n + m'.toNat - i) + 1) else 0) = 0
    simp only [mem_range] at *
    --> hi : i < v.n + m'.toNat + 1;  hj : j < v.n + (-m').toNat + 1
    split_ifs <;> first | omega | simp

def Ph (a b : ℝ) (c : ℂ) (i j k : ℕ) (x : Space) : ℝ := (c*(ww x^i*conj (ww x)^j)).re * (x 2^k * exp (-a*(rr x+x 2^2)+2*b*x 2))
lemma Ph_smooth (a b c i j k) : ContDiff ℝ 2 (Ph a b c i j k) := by
  have h (k : Fin 3) : ContDiff ℝ 2 fun x : Space => (x k : ℂ) := Complex.ofRealCLM.contDiff.comp (by fun_prop)
  have w : ContDiff ℝ 2 ww := (h 0).add ((h 1).mul contDiff_const)
  exact (Complex.reCLM.contDiff.comp (contDiff_const.mul ((w.pow i).mul ((Complex.conjCLE.contDiff.comp w).pow j)))).mul (by unfold rr; /-> ⊢ ContDiff ℝ 2 fun x => x.ofLp 2 ^ k * rexp (-a * (x.ofLp 0 ^ 2 + x.ofLp 1 ^ 2 + x.ofLp 2 ^ 2) + 2 * b * x.ofLp 2) -/ fun_prop)
@[fun_prop] lemma Ph_diff (a b c i j k) : Differentiable ℝ (Ph a b c i j k) := (Ph_smooth ..).differentiable (by simp)
lemma Ph_pd (a b c i j k) (v : Space) : pd v (Ph a b c i j k) = fun x => i*Ph a b (c*ww v) (i-1) j k x + j*Ph a b (c*conj (ww v)) i (j-1) k x
    - a*Ph a b (c*conj (ww v)) (i+1) j k x - a*Ph a b (c*ww v) i (j+1) k x
    + v 2*(k*Ph a b c i j (k-1) x + 2*b*Ph a b c i j k x - 2*a*Ph a b c i j (k+1) x) := by
  ext x; refine pd_of_line (Ph_diff _ _ _ _ _ _ x) ?_
  --> x : Space  ⊢ HasDerivAt (fun t => Ph a b c i j k (x + t • v)) (… + …) 0
  have h (k : Fin 3) : HasDerivAt (fun t : ℝ => (x+t•v) k) (v k) 0 := by simpa using ((hasDerivAt_id (0:ℝ)).mul_const (v k)).const_add (x k)
  have w : HasDerivAt (fun t : ℝ => ww (x+t•v)) (ww v) 0 := (h 0).ofReal_comp.add ((h 1).ofReal_comp.mul_const _)
  refine ((Complex.reCLM.hasFDerivAt.comp_hasDerivAt 0 (((w.fun_pow i).fun_mul (w.star.fun_pow j)).const_mul c)).fun_mul (((h 2).fun_pow k).fun_mul
    ((((((h 0).fun_pow 2).fun_add ((h 1).fun_pow 2)).fun_add ((h 2).fun_pow 2)).const_mul (-a)).fun_add ((h 2).const_mul (2*b))).exp)).congr_deriv ?_
  simp only [Ph, zero_smul, add_zero, Function.comp, Complex.reCLM_apply, Complex.star_def, pow_succ _ i, pow_succ _ j, rr]
  generalize ww x^i = A; generalize ww x^(i-1) = A'; generalize conj (ww x)^j = C; generalize conj (ww x)^(j-1) = C'; generalize exp _ = E
  --> A A' C C' : ℂ;  E : ℝ  ⊢ (long)
  simp [ww]; ring
lemma Ph_lap (a b c i j k x) : lap (Ph a b c i j k) x = 4*(i*j*Ph a b c (i-1) (j-1) k x) + 4*a^2*Ph a b c (i+1) (j+1) k x
    + (4*b^2-a*(4*(i+j+k)+6))*Ph a b c i j k x + k*(k-1:ℕ)*Ph a b c i j (k-2) x + 4*b*k*Ph a b c i j (k-1) x - 8*a*b*Ph a b c i j (k+1) x + 4*a^2*Ph a b c i j (k+2) x := by
  have n c i j k : Ph a b (-c) i j k x = -Ph a b c i j k x := by simp only [Ph, neg_mul, Complex.neg_re]
  have z i j k : Ph a b 0 i j k x = 0 := by simp [Ph]
  simp only [lap, Ph_pd]
  --> ⊢ ∑ x_1, pd (unit x_1) (fun x => ↑i * Ph a b (c * ww (unit x_1)) (i - 1) j k x + ↑j * Ph a b (c * (starRingEnd ℂ) (ww (unit x_1))) i (j - 1) k x - a * Ph a b (c * (starRingEnd ℂ) (ww (unit x_1))) (i + 1) j k x - a * Ph a b (c * ww (unit x_1)) i (j + 1) k x + (unit x_1).ofLp 2 * (↑k * Ph a b c i j (k - 1) x + 2 * b * Ph a b c i j k x - 2 * a * Ph a b c i j (k + 1) x)) x = …
  simp (disch := fun_prop) only [pd_add, pd_sub, pd_const_mul]
  --> ⊢ ∑ x_1, (↑i * pd (unit x_1) (Ph a b (c * ww (unit x_1)) (i - 1) j k) x + ↑j * pd (unit x_1) (Ph a b … i (j - 1) k) x - a * pd (unit x_1) (Ph a b … (i + 1) j k) x - a * pd (unit x_1) (Ph a b (c * ww (unit x_1)) i (j + 1) k) x + (unit x_1).ofLp 2 * (↑k * pd (unit x_1) (Ph a b c i j (k - 1)) x + 2 * b * pd (unit x_1) (Ph a b c i j k) x - 2 * a * pd (unit x_1) (Ph a b c i j (k + 1)) x)) = …
  simp only [Ph_pd, Fin.sum_univ_three]
  simp [unit, ww, z, n, mul_assoc c]
  cases i <;> cases j <;> cases k <;> simp <;> ring
end B
end
end

-- Module Rad
def Rad.Facts : Prop :=
  ((∀ «j» : ℕ, «j» < (16 : ℕ) → (((0 : ℝ) ≤ (Numerics.«kk» «j»)) ∧ ((0 : ℝ) < (Numerics.«ks» «j»)))) ∧ ((∀ «i» : ℕ, «i» < (3 : ℕ) → ((0 : ℝ) ≤ (Numerics.«cw» «i»))) ∧ (((Numerics.«gn» (12 : ℕ)) = (0 : ℕ)) ∧ (((Numerics.«gn» (15 : ℕ)) = (1 : ℕ)) ∧ (((Numerics.«gc» (15 : ℕ) (0 … (the rest restates the numerics in Lean)
section
noncomputable section
namespace B
open QM Finset Numerics Real
def GS (l : ℕ) (r : ℝ) : ℝ := ∑ j ∈ range (gn l), gc l j*exp (-ga l j*r^2)
lemma ga_nn (l j) : 0 ≤ ga l j := abs_nonneg _
@[fun_prop] lemma GS_cont (l) : Continuous (GS l) := by unfold GS; fun_prop
@[fun_prop] lemma GS_temp (l) : Tempered (GS l) := Tempered.sum _ fun j _ => by have := ga_nn l j; /-> this : 0 ≤ ga l j  ⊢ Tempered fun x => gc l j * rexp (-ga l j * x ^ 2) -/ fun_prop (disch := assumption)
lemma ite10 {P : Prop} [Decidable P] (h : (if P then 1 else 0 : ℕ) = 1) : P := by simpa using h
lemma mg {r0 a : ℝ} (c) (h : 0≤a) : Minorant r0 7 (fun x => c*exp (-a*x^2)) (bg c a 7) := by
  unfold bg; split_ifs with e
  --> e : a = 0  ⊢ Minorant r0 7 (fun x => c * rexp (-a * x ^ 2)) fun r R k => if k = 0 then c else 0
  · intro r R x _ _ _ _ _; /-> r R x : ℝ;  a✝⁴ : 0 ≤ r0;  a✝³ : r0 ≤ r;  a✝² : 0 < x;  a✝¹ : r ≤ x;  a✝ : r < R → x ≤ R  ⊢ ∑ k ∈ range (7 + 1), (fun r R k => if k = 0 then c else 0) r R k * (if r < R then (x ^ 2 - r ^ 2) / (R ^ 2 - r ^ 2) else 0) ^ k ≤ (fun x => c * rexp (-a * x ^ 2)) x -/ simp [e]
  --> e : ¬a = 0
  --> ⊢ Minorant r0 7 (fun x => c * rexp (-a * x ^ 2)) fun r R k => qm_below_gaussian c a 7 r R k
  · exact minorant_gaussian c h
lemma mG (r0 q l) : Minorant r0 7 (fun x => q*GS l x) (bG q l) := by
  simp only [GS, mul_sum, ← mul_assoc]; /-> ⊢ Minorant r0 7 (fun x => ∑ x_1 ∈ range (gn l), q * gc l x_1 * rexp (-ga l x_1 * x ^ 2)) (bG q l) -/ exact .sum fun j _ => mg _ (ga_nn l j)
def XF (o : ℕ) (r : ℝ) : ℝ := if o<2 then ∑ i ∈ range 3, cq o i*Kc (cw i) r else if o=2 then -1*Kc 0 r else if o=3 then -Ec 0 1 r else if o=4 then 0*GS 12 r else GS (2*(o-5)) r*GS (2*(o-5)+1) r
section
variable (F : Rad.Facts)
include F
lemma GS12 (r) : GS 12 r = 0 := by simp [GS, F.1.2.2.1]
lemma GS15 (r) : GS 15 r = 1 := by simp [GS, F.1.2.2.2]
lemma mK (r0 q) {v} (hv : 0≤v) : Minorant r0 7 (fun x => q*Kc v x) (bK q v) := by
  simp only [Kc, mul_sum, ← mul_assoc q]; /-> ⊢ Minorant r0 7 (fun x => ∑ x_1 ∈ range 16, q * (kk x_1 / √(ks x_1 + v) ^ 3) * rexp (-(1 / (ks x_1 + v)) * x ^ 2)) (bK q v) -/ exact .sum fun j hj => mg _ (by have := (F.1.1 j hj).2; /-> j : ℕ;  hj : j < 16;  this : 0 < ks j  ⊢ 0 ≤ 1 / (ks j + v) -/ positivity)
lemma cw_nn {i} (h : i<3) : 0 ≤ cw i := by simpa using F.1.2.1 i h
lemma rok_le {c a b o y z r0 L} (h : rok c a b o y z r0 L = 1) {r : ℝ} (hr : 0<r) (h0 : r0≤r) : L ≤ GS a r - GS b r + XF o r + y/r^2+z/r := by
  obtain ⟨h1, h2, h3, h4, h5, h6⟩ := ite10 h
  --> h1 : 0 < nmesh c;  h2 : mesh c 0 ≤ r0;  h3 : 0 ≤ mesh c 0;  h4 : mesh c (nmesh c) = 0
  --> h5 : 0 < y ∨ y = 0 ∧ 0 ≤ z
  --> h6 : ∀ i < nmesh c, L ≤ bA a b o y z (mesh c i) (mesh c (i + 1)) 0 + ∑ k ∈ range 7, min 0 (bA a b o y z (mesh c i) (mesh c (i + 1)) (k + 1))
  have X : Minorant (mesh c 0) 7 (XF o) (bX o) := by
    unfold XF bX; split_ifs
    --> h✝ : o < 2
    --> ⊢ Minorant (mesh c 0) 7 (fun r => ∑ i ∈ range 3, cq o i * Kc (cw i) r) fun r R k => ∑ i ∈ range 3, bK (cq o i) (cw i) r R k
    · exact .sum fun i hi => mK F _ _ (cw_nn F hi)
    --> h✝¹ : ¬o < 2;  h✝ : o = 2
    --> ⊢ Minorant (mesh c 0) 7 (fun r => -1 * Kc 0 r) fun r R k => bK (-1) 0 r R k
    · exact mK F _ _ le_rfl
    --> h✝² : ¬o < 2;  h✝¹ : ¬o = 2;  h✝ : o = 3
    --> ⊢ Minorant (mesh c 0) 7 (fun r => -Ec 0 1 r) fun r R k => ∑ i ∈ range 3, ∑ j ∈ range 3, bK (-(cq 0 i * cq 1 j)) (cw i + cw j) r R k
    · simp only [Ec, ← sum_neg_distrib, ← neg_mul]; /-> ⊢ Minorant (mesh c 0) 7 (fun r => ∑ x ∈ range 3, ∑ x_1 ∈ range 3, -cq 0 x * cq 1 x_1 * Kc (cw x + cw x_1) r) fun r R k => ∑ x ∈ range 3, ∑ x_1 ∈ range 3, bK (-cq 0 x * cq 1 x_1) (cw x + cw x_1) r R k -/ exact .sum fun i hi => .sum fun j hj => mK F _ _ (add_nonneg (cw_nn F hi) (cw_nn F hj))
    --> h✝³ : ¬o < 2;  h✝² : ¬o = 2;  h✝¹ : ¬o = 3;  h✝ : o = 4
    --> ⊢ Minorant (mesh c 0) 7 (fun r => 0 * GS 12 r) fun r R k => bG 0 12 r R k
    · exact mG _ _ _
    --> h✝³ : ¬o < 2;  h✝² : ¬o = 2;  h✝¹ : ¬o = 3;  h✝ : ¬o = 4
    --> ⊢ Minorant (mesh c 0) 7 (fun r => GS (2 * (o - 5)) r * GS (2 * (o - 5) + 1) r) fun r R k => ∑ i ∈ range (gn (2 * (o - 5))), ∑ j ∈ range (gn (2 * (o - 5) + 1)), bg (gc (2 * (o - 5)) i * gc (2 * (o - 5) + 1) j) (ga (2 * (o - 5)) i + ga (2 * (o - 5) + 1) j) 7 r R k
    · simp only [GS, sum_mul_sum, mul_mul_mul_comm _ (exp _), ← exp_add, ← add_mul, ← neg_add]
      --> ⊢ Minorant (mesh c 0) 7 (fun r => ∑ x ∈ range (gn (2 * (o - 5))), ∑ x_1 ∈ range (gn (2 * (o - 5) + 1)), gc (2 * (o - 5)) x * gc (2 * (o - 5) + 1) x_1 * rexp (-(ga (2 * (o - 5)) x + ga (2 * (o - 5) + 1) x_1) * r ^ 2)) …
      exact .sum fun i _ => .sum fun j _ => mg _ (add_nonneg (ga_nn ..) (ga_nn ..))
  have := ((((mG _ 1 a).add (mG _ (-1) b)).add X).add (minorant_poles y z h5)).le (g := mesh c) h6 h1 h3 hr (h2.trans h0) (.inl h4)
  --> this : L ≤ 1 * GS a r + -1 * GS b r + XF o r + (y / r ^ 2 + z / r)
  linarith
lemma GS_inv {p} (hp : p<6) {r} (hr : 0<r) : 0 < GS (2*p) r ∧ 1 ≤ GS (2*p) r*GS (2*p+1) r := by
  have a := rok_le F (F.2.1 p hp).1 hr hr.le
  --> a : 1e-4 ≤ GS (2 * p) r - GS 12 r + XF 4 r + 0 / r ^ 2 + 0 / r
  have b := rok_le F (F.2.1 p hp).2 hr hr.le
  --> b : 1 ≤ GS 12 r - GS 12 r + XF (p + 5) r + 0 / r ^ 2 + 0 / r
  simp [XF, GS12 F] at a b; /-> a : 1e-4 ≤ GS (2 * p) r;  b : 1 ≤ GS (2 * p) r * GS (2 * p + 1) r -/ exact ⟨by linarith, b⟩
omit F in lemma baz {V O : ℝ} (h : 0<V ∧ 1 ≤ V*O) (g u : ℝ) : 2*(g*u) ≤ V*u^2+O*g^2 :=
  le_of_mul_le_mul_left (by nlinarith [sq_nonneg (V*u-g), mul_le_mul_of_nonneg_right h.2 (sq_nonneg g)]) h.1
end
lemma th_pos (p) : 0 < th p := by unfold th; /-> ⊢ 0 < if p = 0 then 0.66 else if p = 1 then 0.33997 else if p = 4 then 7e-5 else 0.9999 -/ split_ifs <;> norm_num
def vv (p : ℕ) (r : ℝ) : ℝ := (ka p + -la p*GS (2*p) r)/th p
@[fun_prop] lemma vv_cont (p) : Continuous (vv p) := by unfold vv; /-> ⊢ Continuous fun r => (ka p + -la p * GS (2 * p) r) / th p -/ fun_prop
lemma vlow_le (p) {a b r : ℝ} (h0 : 0≤a) (h : a<r) (hb : b=0 ∨ r≤b) : vlow p a b ≤ vv p r :=
  div_le_div_of_nonneg_right (add_le_add le_rfl (Minorant.le (f := fun x => -la p*GS (2*p) x) (g := fun i => if i=0 then a else b) (m := 1) (mG a (-la p) (2*p)) (by simp) one_pos h0 (h0.trans_lt h) h.le hb)) (th_pos p).le
lemma ric_le {a b x y v r w : ℝ} (h0 : 0≤a) (h1 : a<r) (h2 : r<b) (hv : v≤w) :
    (x+(y-x)/(b-a)*(r-a)) + (x+(y-x)/(b-a)*(r-a))^2 + r*((y-x)/(b-a)) - 2*(r^2*w) ≤ ric a b x y v := by
  obtain ⟨s, rfl⟩ : ∃ s, y = x+s*(b-a) := ⟨(y-x)/(b-a), by rw [div_mul_cancel₀ _ (by linarith)]; /-> ⊢ y = x + (y - x) -/ ring⟩
  --> ⊢ x + (x + s * (b - a) - x) / (b - a) * (r - a) + (x + (x + s * (b - a) - x) / (b - a) * (r - a)) ^ 2 + r * ((x + s * (b - a) - x) / (b - a)) - 2 * (r ^ 2 * w) ≤ ric a b x (x + s * (b - a)) v
  have e : (x+s*(b-a)-x)/(b-a) = s := by rw [add_sub_cancel_left, mul_div_cancel_right₀ _ (by linarith)]
  simp only [ric, e]
  --> ⊢ x + s * (r - a) + (x + s * (r - a)) ^ 2 + r * s - 2 * (r ^ 2 * w) ≤ max (x + x ^ 2) (x + s * (b - a) + (x + s * (b - a)) ^ 2) + max (a * s) (b * s) - 2 * min (a ^ 2 * v) (b ^ 2 * v)
  have A : (x+s*(r-a))+(x+s*(r-a))^2 ≤ max (x+x^2) (x+s*(b-a)+(x+s*(b-a))^2) := by
    rcases le_total (s+2*x*s+s^2*(r-a)) 0 with h | h
    --> h : s + 2 * x * s + s ^ 2 * (r - a) ≤ 0
    · exact le_max_of_le_left (by nlinarith [mul_nonpos_of_nonpos_of_nonneg h (sub_pos.2 h1).le])
    --> h : 0 ≤ s + 2 * x * s + s ^ 2 * (r - a)
    · exact le_max_of_le_right (by nlinarith [mul_nonneg (add_nonneg h (mul_nonneg (sq_nonneg s) (sub_pos.2 (h1.trans h2)).le)) (sub_pos.2 h2).le])
  have B : r*s ≤ max (a*s) (b*s) := (le_total s 0).elim (fun _ => le_max_of_le_left (by nlinarith)) fun _ => le_max_of_le_right (by nlinarith)
  have C : min (a^2*v) (b^2*v) ≤ r^2*v := (le_total v 0).elim (fun h => min_le_of_right_le (mul_le_mul_of_nonpos_right (by nlinarith) h)) fun _ => min_le_of_left_le (by gcongr)
  linarith [mul_le_mul_of_nonneg_left hv (sq_nonneg r)]
lemma rad_nn (F : Rad.Facts) {p l} (hp : p<5) (hl : l<5) {R : ℝ → ℝ} (hR : Test R) (hn : ∀ k<nnd p l, R (cm (node p l k)) = 0) : 0 ≤ radialEnergy (fun _ => 1) (vv p) l R := by
  obtain ⟨m0, m1, m2⟩ := F.2.2.2.1
  --> m0 : cm 0 = 0;  m1 : ∀ i < ncm, 0 ≤ cm i ∧ cm i < cm (i + 1);  m2 : 0 ≤ cm ncm
  obtain ⟨-, -, tl, h⟩ := F.2.2.2.2.1 p hp
  --> tl : 0 ≤ vlow p (cm ncm) 0
  --> h : ∀ l < 5, 0 ≤ rB0 p l ncm ∧ ∀ i < ncm, ric (cm i) (cm (i + 1)) (rB0 p l i) (rB1 p l i) (vl p i) ≤ ↑l * (↑l + 1) ∧ (rB0 p l (i + 1) ≤ rB1 p l i ∨ (∑ k ∈ range (nnd p l), if node p l k = i + 1 then 1 else 0) ≠ 0)
  obtain ⟨be, h⟩ := h l hl
  --> be : 0 ≤ rB0 p l ncm
  --> h : ∀ i < ncm, ric (cm i) (cm (i + 1)) (rB0 p l i) (rB1 p l i) (vl p i) ≤ ↑l * (↑l + 1) ∧ (rB0 p l (i + 1) ≤ rB1 p l i ∨ (∑ k ∈ range (nnd p l), if node p l k = i + 1 then 1 else 0) ≠ 0)
  have hD : Test (deriv R) := hR.pd 1
  let f r := 1*((r^2*deriv R r^2+l*(l+1)*R r^2)/2)+r^2*vv p r*R r^2
  have I : Integrable f := by simp only [f, vv]; generalize deriv R = D at hD; /-> D : ℝ → ℝ;  hD : Test D  ⊢ Integrable (fun r => 1 * ((r ^ 2 * D r ^ 2 + ↑l * (↑l + 1) * R r ^ 2) / 2) + r ^ 2 * ((ka p + -la p * GS (2 * p) r) / th p) * R r ^ 2) volume -/ fun_prop
  have key : ∀ i ≤ ncm, cm i*rB0 p l i*R (cm i)^2/2 ≤ ∫ r in 0..cm i, f r := by
    intro i; induction i with
    --> ⊢ 0 ≤ ncm → cm 0 * rB0 p l 0 * R (cm 0) ^ 2 / 2 ≤ ∫ (r : ℝ) in 0..cm 0, f r
    | zero => simp [m0]
    | succ i ih =>
      --> i : ℕ;  ih : i ≤ ncm → cm i * rB0 p l i * R (cm i) ^ 2 / 2 ≤ ∫ (r : ℝ) in 0..cm i, f r
      --> ⊢ i + 1 ≤ ncm → cm (i + 1) * rB0 p l (i + 1) * R (cm (i + 1)) ^ 2 / 2 ≤ ∫ (r : ℝ) in 0..cm (i + 1), f r
      intro hi
      --> hi : i + 1 ≤ ncm
      obtain ⟨a0, ab⟩ := m1 i hi
      --> a0 : 0 ≤ cm i;  ab : cm i < cm (i + 1)
      obtain ⟨c, j⟩ := h i hi
      --> c : ric (cm i) (cm (i + 1)) (rB0 p l i) (rB1 p l i) (vl p i) ≤ ↑l * (↑l + 1)
      --> j : rB0 p l (i + 1) ≤ rB1 p l i ∨ (∑ k ∈ range (nnd p l), if node p l k = i + 1 then 1 else 0) ≠ 0
      have d r := ((((hasDerivAt_id' r).fun_mul ((((hasDerivAt_id' r).sub_const (cm i)).const_mul ((rB1 p l i-rB0 p l i)/(cm (i+1)-cm i))).const_add (rB0 p l i))).fun_mul ((hR.differentiable r).hasDerivAt.fun_pow 2)).div_const 2)
      --> d : ∀ (r : ℝ), HasDerivAt (fun x => x * (rB0 p l i + (rB1 p l i - rB0 p l i) / (cm (i + 1) - cm i) * (x - cm i)) * R x ^ 2 / 2) (((1 * (rB0 p l i + (rB1 p l i - rB0 p l i) / (cm (i + 1) - cm i) * (r - cm i)) + r * ((rB1 p l i - rB0 p l i) / (cm (i + 1) - cm i) * 1)) * R r ^ 2 + r * (rB0 p l i + (rB1 p l i - rB0 p l i) / (cm (i + 1) - cm i) * (r - cm i)) * (↑2 * R r ^ (2 - 1) * deriv R r)) / 2) r
      have e := intervalIntegral.sub_le_integral_of_hasDeriv_right_of_le ab.le (fun r _ => (d r).continuousAt.continuousWithinAt) (fun r _ => (d r).hasDerivWithinAt) I.integrableOn (fun r hr => by
        --> r : ℝ;  hr : r ∈ Set.Ioo (cm i) (cm (i + 1))
        --> ⊢ ((1 * (rB0 p l i + (rB1 p l i - rB0 p l i) / (cm (i + 1) - cm i) * (r - cm i)) + r * ((rB1 p l i - rB0 p l i) / (cm (i + 1) - cm i) * 1)) * R r ^ 2 + r * (rB0 p l i + (rB1 p l i - rB0 p l i) / (cm (i + 1) - cm i) * (r - cm i)) * (↑2 * R r ^ (2 - 1) * deriv R r)) / 2 ≤ f r
        have := (ric_le a0 hr.1 hr.2 (vlow_le p a0 hr.1 (.inr hr.2.le))).trans c
        --> this : rB0 p l i + (rB1 p l i - rB0 p l i) / (cm (i + 1) - cm i) * (r - cm i) + (rB0 p l i + (rB1 p l i - rB0 p l i) / (cm (i + 1) - cm i) * (r - cm i)) ^ 2 + r * ((rB1 p l i - rB0 p l i) / (cm (i + 1) - cm i)) - 2 * (r ^ 2 * vv p r) ≤ ↑l * (↑l + 1)
        generalize (rB1 p l i-rB0 p l i)/(cm (i+1)-cm i) = s at this ⊢
        --> s : ℝ
        --> this : rB0 p l i + s * (r - cm i) + (rB0 p l i + s * (r - cm i)) ^ 2 + r * s - 2 * (r ^ 2 * vv p r) ≤ ↑l * (↑l + 1)
        --> ⊢ ((1 * (rB0 p l i + s * (r - cm i)) + r * (s * 1)) * R r ^ 2 + r * (rB0 p l i + s * (r - cm i)) * (↑2 * R r ^ (2 - 1) * deriv R r)) / 2 ≤ f r
        simp only [f]; norm_num
        --> ⊢ ((rB0 p l i + s * (r - cm i) + r * s) * R r ^ 2 + r * (rB0 p l i + s * (r - cm i)) * (2 * R r * deriv R r)) / 2 ≤ (r ^ 2 * deriv R r ^ 2 + ↑l * (↑l + 1) * R r ^ 2) / 2 + r ^ 2 * vv p r * R r ^ 2
        linarith [mul_le_mul_of_nonneg_right this (sq_nonneg (R r)), sq_nonneg (r*deriv R r-(rB0 p l i+s*(r-cm i))*R r)])
      --> e : cm (i + 1) * (rB0 p l i + (rB1 p l i - rB0 p l i) / (cm (i + 1) - cm i) * (cm (i + 1) - cm i)) * R (cm (i + 1)) ^ 2 / 2 - cm i * (rB0 p l i + (rB1 p l i - rB0 p l i) / (cm (i + 1) - cm i) * (cm i - cm i)) * R (cm i) ^ 2 / 2 ≤ ∫ (y : ℝ) in cm i..cm (i + 1), f y
      rw [div_mul_cancel₀ _ (sub_pos.2 ab).ne'] at e
      --> e : cm (i + 1) * (rB0 p l i + (rB1 p l i - rB0 p l i)) * R (cm (i + 1)) ^ 2 / 2 - … ≤ ∫ (y : ℝ) in cm i..cm (i + 1), f y
      rw [← intervalIntegral.integral_add_adjacent_intervals (b := cm i) I.intervalIntegrable I.intervalIntegrable]
      --> ⊢ … ≤ (∫ (x : ℝ) in 0..cm i, f x) + ∫ (x : ℝ) in cm i..cm (i + 1), f x
      have : cm (i+1)*rB0 p l (i+1)*R (cm (i+1))^2 ≤ cm (i+1)*rB1 p l i*R (cm (i+1))^2 := by
        rcases j with j | j
        --> j : rB0 p l (i + 1) ≤ rB1 p l i
        · have := a0.trans ab.le; /-> this : 0 ≤ cm (i + 1) -/ gcongr
        --> j : (∑ k ∈ range (nnd p l), if node p l k = i + 1 then 1 else 0) ≠ 0
        · obtain ⟨k, hk, e⟩ := exists_ne_zero_of_sum_ne_zero j
          --> k : ℕ;  hk : k ∈ range (nnd p l);  e : (if node p l k = i + 1 then 1 else 0) ≠ 0
          simp at e hk; /-> e : node p l k = i + 1;  hk : k < nnd p l -/ simp [← e, hn k hk]
      linarith [ih (by omega)]
  change 0 ≤ ∫ r in Set.Ioi 0, f r
  rw [← intervalIntegral.integral_interval_add_Ioi (b := cm ncm) I.integrableOn I.integrableOn]
  --> ⊢ 0 ≤ (∫ (x : ℝ) in 0..cm ncm, f x) + ∫ (x : ℝ) in Set.Ioi (cm ncm), f x ∂volume
  refine add_nonneg (le_trans (by positivity) (key _ le_rfl)) (setIntegral_nonneg measurableSet_Ioi fun r hr => ?_)
  --> r : ℝ;  hr : r ∈ Set.Ioi (cm ncm)  ⊢ 0 ≤ f r
  have := tl.trans (vlow_le p m2 hr (.inl rfl))
  --> this : 0 ≤ vv p r
  positivity
lemma few (F : Rad.Facts) {p} (hp : p<5) (c : Space) : FewBelow Trial (form₁ fun x => vv p ‖x-c‖) 0 (∑ l ∈ range 4, (2*l+1)*nnd p l) := by
  have w : Weight fun x => vv p ‖x-c‖ := by unfold vv; /-> ⊢ Weight fun x => (ka p + -la p * GS (2 * p) ‖x - c‖) / th p -/ fun_prop
  refine fewBelow_trial w (IndexLE.of_conditions (isL2Form_form₁ w).test.toIsSubspace ((range 4).sigma fun l => Icc (-l : ℤ) l ×ˢ range (nnd p l))
    (fun a f => partialWave c a.1 a.2.1 f (cm (node p a.1 a.2.2))) (fun a _ t f g hf hg => ?_) (by simp [sum_range_succ]) fun f hf h => ?_)
  --> a : (_ : ℕ) × ℤ × ℕ;  x✝ : a ∈ (range 4).sigma fun l => Icc (-↑l) ↑l ×ˢ range (nnd p l);  t : ℝ
  --> f g : Space → ℝ;  hf : Test f;  hg : Test g
  --> ⊢ (fun f => partialWave c a.fst a.snd.1 f (cm (node p a.fst a.snd.2))) (t • f + g) = t * (fun f => partialWave c a.fst a.snd.1 f (cm (node p a.fst a.snd.2))) f + (fun f => partialWave c a.fst a.snd.1 f (cm (node p a.fst a.snd.2))) g
  · simp only [partialWave, Pi.add_apply, Pi.smul_apply, smul_eq_mul, mul_add, mul_left_comm _ t]
    --> ⊢ ∫ (ω : Space), t * (solidHarmonic a.fst a.snd.1 ω * f (c + cm (node p a.fst a.snd.2) • ω)) + solidHarmonic a.fst a.snd.1 ω * g (c + cm (node p a.fst a.snd.2) • ω) ∂solidAngle = t * ∫ (ω : Space), solidHarmonic a.fst a.snd.1 ω * f (c + cm (node p a.fst a.snd.2) • ω) ∂solidAngle + ∫ (ω : Space), solidHarmonic a.fst a.snd.1 ω * g (c + cm (node p a.fst a.snd.2) • ω) ∂solidAngle
    have := hf.continuous; have := hg.continuous
    --> this✝ : Continuous f;  this : Continuous g
    rw [integral_add, integral_const_mul] <;> exact integrable_solidAngle (by fun_prop)
  --> f : Space → ℝ;  hf : Test f
  --> h : ∀ a ∈ (range 4).sigma fun l => Icc (-↑l) ↑l ×ˢ range (nnd p l), partialWave c a.fst a.snd.1 f (cm (node p a.fst a.snd.2)) = 0
  --> ⊢ 0 ≤ form₁ (fun x => vv p ‖x - c‖) f f - 0 * ∫ (x : Space), f x ^ 2
  · refine le_trans (sum_nonneg fun l hl => sum_nonneg fun m hm => rad_nn F hp (by simp at hl; omega) (test_partialWave hf c l m) fun k hk => h ⟨l,m,k⟩ (mem_sigma.2 ⟨hl, mem_product.2 ⟨hm, mem_range.2 hk⟩⟩))
      ((sum_radialEnergy_le (w := fun _ => 1) (v := vv p) c 4 hf (by simp) (locallyIntegrable_const _) (Continuous.locallyIntegrable (by fun_prop)) (by fun_prop) (by fun_prop)
        fun R hR => rad_nn F hp (by norm_num) hR (by simp [(F.2.2.2.2.1 p hp).2.1])).trans_eq ?_)
    --> ⊢ ∫ (x : Space), 1 * (gradSq f x / 2) + vv p ‖x - c‖ * f x ^ 2 = …
    simp [form₁, gradSq, sq, sum_div]
end B
end
end

-- Module Glob
def Glob.Facts : Prop :=
  (((0 : ℝ) < (Numerics.«cst» (4 : ℕ))) ∧ (((Numerics.«cst» (4 : ℕ)) < (Numerics.«cst» (5 : ℕ))) ∧ (((Numerics.«cst» (5 : ℕ)) < (Numerics.«cst» (6 : ℕ))) ∧ ((((Numerics.«cst» (8 : ℕ)) * ((Numerics.«cst» (5 : ℕ)) - (Numerics.«cst» (4 : ℕ)))) ≥ (Real.pi / (2 : ℝ))) ∧ … (the rest restates the numerics in Lean)
section
noncomputable section
namespace B
open QM Finset Numerics Real
def cz (t : ℝ) : Space := !₂[0,0,t]
@[simp] lemma cz0 : cz 0 = 0 := by ext i; fin_cases i <;> rfl
lemma cz_norm {t} (h : 0≤t) : ‖cz t‖ = t := by simp [cz, EuclideanSpace.norm_eq, Fin.sum_univ_three, h]
def mol (t : ℝ) := molecule 12 6 [(8, cz 0), (4, cz t)]
lemma mol_pot {t} (h : 0≤t) (x) : (mol t).potential x = ∑ i, ∑ j ∈ Iio i, 1/‖x i-x j‖ - ∑ i, (8/‖x i‖+4/‖x i-cz t‖) + 32/t := by
  simp [mol, molecule, coulomb, nuclearRepulsion, cz_norm h]; /-> ⊢ 8 * 4 / t = 32 / t -/ ring
lemma mol_en (t) {ψ} (h : Trial ψ) : (mol t).energy ψ = ∑ i, (∫ x, gradSqOf i ψ x)/2 + ∫ x, (mol t).potential x*ψ x^2 := by
  rw [energy_eq (S := mol t) (regular_molecule ..).weight h]; /-> ⊢ ∑ i, (∫ (x : Config 12), gradSqOf i ψ x) / (2 * (mol t).mass i) + … = ∑ i, (∫ (x : Config 12), gradSqOf i ψ x) / 2 + ∫ (x : Fin 12 → Space), (mol t).potential x * ψ x ^ 2 -/ simp [mol, molecule]
structure St (ψ : Config 12 → ℝ) : Prop where
  t : Test ψ
  p : Pauli 6 ψ
  n : ∫ x, ψ x^2 = 1
def Low (t E : ℝ) := ∀ ψ, St ψ → E ≤ (mol t).energy ψ
lemma Low.curve {t E} (h : Low t E) : E ≤ curve t := (regular_molecule ..).le_groundEnergy_iff_states.2 fun ψ s => h ψ ⟨⟨s.1, s.2.1⟩, s.2.2.1, s.2.2.2⟩
lemma Low.scale {s t E} (h : Low s E) (hs : 0<s) (ht : 0<t) {ψ} (S : St ψ) : s^2*E ≤ t^2*∑ i, (∫ x, gradSqOf i ψ x)/2 + s*t*∫ x, (mol t).potential x*ψ x^2 := by
  obtain ⟨l, l0, rfl⟩ : ∃ l, 0<l ∧ t = l*s := ⟨t/s, by positivity, by field_simp⟩
  --> ⊢ s ^ 2 * E ≤ (l * s) ^ 2 * … + s * (l * s) * ∫ (x : Fin 12 → Space), (mol (l * s)).potential x * ψ x ^ 2
  have sm := similarity (N := 12) (.refl ℝ Space) 0 l0
  simp only [LinearIsometryEquiv.coe_refl, id, add_zero] at sm
  --> sm : ∀ (ψ : Config 12 → ℝ), (∫ (x : Config 12), ψ fun i => l • x i) = (∫ (x : Config 12), ψ x) / l ^ (12 * 3) ∧ (Test ψ → Test fun x => ψ fun i => l • x i) ∧ ∀ (j : Fin 12) (x : Config 12), gradSqOf j (fun x => ψ fun i => l • x i) x = l ^ 2 * gradSqOf j ψ fun i => l • x i
  have T := (sm ψ).2.1 S.t
  --> T : Test fun x => ψ fun i => l • x i
  have a : _ ≤ (mol s).energy _ := (regular_molecule ..).le_groundEnergy_iff.1 h.curve _ T fun i j a b x => S.p i j a b fun i => l • x i
  --> a : E * ∫ (x : Fin 12 → Space), (ψ fun i => l • x i) ^ 2 ≤ (mol s).energy fun x => ψ fun i => l • x i
  have p x : (mol s).potential x = l*(mol (l*s)).potential fun i => l • x i := by
    rw [mol_pot hs.le, mol_pot ht.le, show cz (l*s) = l • cz s by (ext i; /-> i : Fin 3  ⊢ (cz (l * s)).ofLp i = (l • cz s).ofLp i -/ fin_cases i <;> simp [cz])]
    --> ⊢ ∑ i, ∑ j < i, 1 / ‖x i - x j‖ - ∑ i, (8 / ‖x i‖ + 4 / ‖x i - cz s‖) + 32 / s = l * (∑ i, ∑ j < i, 1 / ‖l • x i - l • x j‖ - ∑ i, (8 / ‖l • x i‖ + 4 / ‖l • x i - l • cz s‖) + 32 / (l * s))
    simp only [← smul_sub, norm_smul, norm_of_nonneg l0.le, mul_add, mul_sub, mul_sum, ← mul_div_assoc, mul_div_mul_left _ _ l0.ne']
  rw [mol_en _ T.trial] at a
  --> a : … ≤ ∑ i, (∫ (x : Config 12), gradSqOf i (fun x => ψ fun i => l • x i) x) / 2 + ∫ (x : Fin 12 → Space), (mol s).potential x * (ψ fun i => l • x i) ^ 2
  simp only [p, (sm ψ).2.2, mul_assoc, integral_const_mul, (sm (gradSqOf _ ψ)).1, (sm fun x => ψ x^2).1, (sm fun x => (mol (l*s)).potential x*ψ x^2).1, S.n, ← sum_div, ← mul_sum] at a ⊢
  --> a : E * (1 / l ^ (12 * 3)) ≤ l ^ 2 * ((∑ i, ∫ (x : Config 12), gradSqOf i ψ x) / l ^ (12 * 3)) / 2 + l * ((∫ (x : Config 12), (mol (l * s)).potential x * ψ x ^ 2) / l ^ (12 * 3))
  --> ⊢ s ^ 2 * E ≤ (l * s) ^ 2 * ((∑ i, ∫ (x : Config 12), gradSqOf i ψ x) / 2) + s * (l * (s * …))
  have P : 0 < l^(36) := by positivity
  generalize l^(36) = L at a P
  --> L : ℝ;  a : E * (1 / L) ≤ l ^ 2 * (… / L) / 2 + l * (… / L);  P : 0 < L
  refine le_of_eq_of_le ?_ ((mul_le_mul_of_nonneg_left a (by positivity : 0 ≤ s^2 * L)).trans_eq ?_) <;> field_simp
lemma Low.small {s t E L} (h : Low s E) (ht : 0<t) (hs : t ≤ s) (hE : 0≤E) (hL : L≤0) : Low t L := fun ψ S => by
  --> ⊢ L ≤ (mol t).energy ψ
  have s0 := ht.trans_le hs
  --> s0 : 0 < s
  have a := h.scale s0 ht S
  --> a : s ^ 2 * E ≤ t ^ 2 * ∑ i, (∫ (x : Config 12), gradSqOf i ψ x) / 2 + s * t * ∫ (x : Fin 12 → Space), (mol t).potential x * ψ x ^ 2
  have T : 0 ≤ ∑ i, (∫ x, gradSqOf i ψ x)/2 := by unfold gradSqOf; /-> ⊢ 0 ≤ ∑ i, (∫ (x : Config 12), ∑ k, pd (unitOf i k) ψ x ^ 2) / 2 -/ positivity
  rw [mol_en _ S.t.trial]
  --> ⊢ L ≤ ∑ i, (∫ (x : Config 12), gradSqOf i ψ x) / 2 + ∫ (x : Fin 12 → Space), (mol t).potential x * ψ x ^ 2
  refine hL.trans (le_of_mul_le_mul_left ?_ (mul_pos s0 ht))
  --> ⊢ s * t * 0 ≤ s * t * (… + …)
  linarith [mul_nonneg (sq_nonneg s) hE, mul_nonneg (mul_nonneg (sub_nonneg.2 hs) ht.le) T]
lemma Low.chord {a b t A B L} (ha : Low a A) (hb : Low b B) (a0 : 0<a) (h1 : a≤t) (h2 : t≤b) (ab : a<b) (hA : L≤A) (hB : L≤B)
    (h : -L*(b-a)^2 ≤ (a*√(A-L)+b*√(B-L))^2) : Low t L := fun ψ S => by
  --> ⊢ L ≤ (mol t).energy ψ
  have ht := a0.trans_le h1
  --> ht : 0 < t
  have x := ha.scale a0 ht S; have y := hb.scale (a0.trans ab) ht S
  --> x : a ^ 2 * A ≤ t ^ 2 * ∑ i, (∫ (x : Config 12), gradSqOf i ψ x) / 2 + a * t * ∫ (x : Fin 12 → Space), (mol t).potential x * ψ x ^ 2
  --> y : b ^ 2 * B ≤ t ^ 2 * ∑ i, (∫ (x : Config 12), gradSqOf i ψ x) / 2 + b * t * ∫ (x : Fin 12 → Space), (mol t).potential x * ψ x ^ 2
  rw [mol_en _ S.t.trial]
  --> ⊢ L ≤ ∑ i, (∫ (x : Config 12), gradSqOf i ψ x) / 2 + ∫ (x : Fin 12 → Space), (mol t).potential x * ψ x ^ 2
  obtain ⟨X, X0, rfl⟩ : ∃ X, 0≤X ∧ A = X^2+L := ⟨√(A-L), sqrt_nonneg _, by rw [sq_sqrt (by linarith)]; /-> ⊢ A = A - L + L -/ ring⟩
  obtain ⟨Y, Y0, rfl⟩ : ∃ X, 0≤X ∧ B = X^2+L := ⟨√(B-L), sqrt_nonneg _, by rw [sq_sqrt (by linarith)]; /-> ⊢ B = B - L + L -/ ring⟩
  simp only [add_sub_cancel_right, sqrt_sq X0, sqrt_sq Y0] at h
  --> h : -L * (b - a) ^ 2 ≤ (a * X + b * Y) ^ 2
  rw [← sub_nonneg] at h1 h2; rw [← sub_pos] at ab
  --> h1 : 0 ≤ t - a;  h2 : 0 ≤ b - t;  ab : 0 < b - a
  refine le_of_mul_le_mul_left ?_ (by positivity : 0 < t^2*(b-a)^2)
  --> ⊢ t ^ 2 * (b - a) ^ 2 * L ≤ t ^ 2 * (b - a) ^ 2 * (… + …)
  linarith [mul_le_mul_of_nonneg_left x (mul_nonneg h2 ab.le), mul_le_mul_of_nonneg_left y (mul_nonneg h1 ab.le), mul_le_mul_of_nonneg_left h (mul_nonneg h1 h2), sq_nonneg ((b-t)*a*X-(t-a)*b*Y)]

def q1 (V u : Space → ℝ) : ℝ := 0.99997/2*(∫ x, gradSq u x) + ∫ x, V x*u x^2
def Cert (V : Space → ℝ) (c0 : ℝ) := ∀ ψ, St ψ → ∀ j : Space → ℝ, Tempered j → (∀ x, j x^2 ≤ 1) → ∀ c : Space,
  ∃ (Q : (Space → ℝ) → ℝ) (R : Fin 12 → ℝ), (∀ i, (Slice.one i).Lifts ψ Q (R i)) ∧ (∀ u, Test u → Q u ≤ q1 V fun x => j (x+c)*u (x+c)) ∧
    -c0 ≤ ∑ i, R i + ∑ i, ∑ k ∈ Iio i, ∫ x, j (x i)^2*j (x k)^2*GS 10 ‖x i-x k‖*ψ x^2
def VV (k : ℝ) (a b : ℕ) (t : ℝ) (x : Space) : ℝ := k - GS a ‖x‖ - GS b ‖x-cz t‖
@[fun_prop] lemma VV_temp (k a b t) : Tempered (VV k a b t) := by unfold VV; /-> ⊢ Tempered fun x => k - GS a ‖x‖ - GS b ‖x - cz t‖ -/ fun_prop
section
variable (F : Rad.Facts)
include F
lemma ons {t} (ht : 0≤t) (x : Config 12) : ∑ i, (XF 0 ‖x i‖+XF 1 ‖x i-cz t‖) - 6*Kc 0 0 - (Ec 0 0 0+Ec 1 1 0)/2 - Ec 0 1 t ≤ ∑ i, ∑ j ∈ Iio i, Kc 0 ‖x i-x j‖ := by
  have P : PosKernel fun p q : Space×ℝ => Kc (|p.2|+|q.2|) ‖p.1-q.1‖ := by
    unfold Kc; refine PosKernel.sum fun j hj => ?_
    --> j : ℕ;  hj : j ∈ range 16
    --> ⊢ PosKernel fun p q => kk j / √(ks j + (|p.2| + |q.2|)) ^ 3 * rexp (-(1 / (ks j + (|p.2| + |q.2|))) * ‖p.1 - q.1‖ ^ 2)
    obtain ⟨a, b⟩ := F.1.1 j (mem_range.1 hj)
    --> a : 0 ≤ kk j;  b : 0 < ks j
    convert (posKernel_cloud_overlap (X := Space×ℝ) Prod.fst (s := fun p => ks j/2+|p.2|) fun _ => by positivity).const_mul a using 1
    --> ⊢ (fun p q => …) = fun x y => kk j * (rexp (-‖x.1 - y.1‖ ^ 2 / (ks j / 2 + |x.2| + (ks j / 2 + |y.2|))) / √(ks j / 2 + |x.2| + (ks j / 2 + |y.2|)) ^ 3)
    ext p q; rw [show ks j/2+|p.2|+(ks j/2+|q.2|) = ks j+(|p.2|+|q.2|) by ring]; /-> p q : Space × ℝ  ⊢ … = kk j * (rexp (-‖p.1 - q.1‖ ^ 2 / (ks j + (|p.2| + |q.2|))) / √(ks j + (|p.2| + |q.2|)) ^ 3) -/ ring_nf
  have := P.onsager (fun i => (x i, 0)) (range 2 ×ˢ range 3) (fun a => cq a.1 a.2) fun a => (if a.1=0 then 0 else cz t, cw a.2)
  simp [sum_product, sum_range_succ, abs_of_nonneg (cw_nn F (i := 0) (by omega)), abs_of_nonneg (cw_nn F (i := 1) (by omega)), abs_of_nonneg (cw_nn F (i := 2) (by omega)), cz_norm ht, XF, Ec,
    add_comm (cw 1) (cw 0), add_comm (cw 2), sum_add_distrib] at this ⊢
  linarith
lemma reduce {t k} (ht : 0≤t) {ψ} (S : St ψ) {Q} {R : Fin 12 → ℝ} (hl : ∀ i, (Slice.one i).Lifts ψ Q (R i)) (hq : ∀ u, Test u → Q u ≤ q1 (VV k 0 2 t) u) :
    e00+32/t-Ec 0 1 t-12*k + ∑ i, R i + ∑ i, ∑ j ∈ Iio i, ∫ x, GS 10 ‖x i-x j‖*ψ x^2 ≤ (mol t).energy ψ := by
  have T := S.t
  --> T : Test ψ
  have w : Weight (mol t).potential := (regular_molecule ..).weight
  have a i : R i ≤ 0.99997/2*(∫ x, 1*gradSqOf i ψ x) + ∫ x, VV k 0 2 t (x i)*ψ x^2 :=
    (hl i).le (((lifts_gradSq T i (w := fun _ => 1) (by fun_prop)).const_mul _).add ((Slice.one i).lifts_mean T.rapid (VV_temp ..).weight)) fun x => by
      --> i : Fin 12;  x : Config 12
      --> ⊢ (Q fun y => ψ ((Slice.one i).put x y)) ≤ (0.99997 / 2 * ∫ (y : Space), 1 * gradSq (fun y => ψ ((Slice.one i).put x y)) y) + ∫ (y : Space), VV k 0 2 t y * (fun y => ψ ((Slice.one i).put x y)) y ^ 2
      simpa only [one_mul, q1] using hq _ ((Slice.one i).test T x)
  have b : ∫ x, (e00+32/t-Ec 0 1 t-12*k + ∑ i, (VV k 0 2 t (x i) - 0.0000016*(1/‖x i‖^2) - 0.0000008*(1/‖x i-cz t‖^2)) + ∑ i, ∑ j ∈ Iio i, GS 10 ‖x i-x j‖)*ψ x^2 ≤ ∫ x, (mol t).potential x*ψ x^2 := by
    refine integral_mono_ae (by fun_prop) (by fun_prop) ?_
    --> ⊢ (fun x => …) ≤ᵐ[volume] fun x => (mol t).potential x * ψ x ^ 2
    filter_upwards [ae_distinct, ae_all_iff.2 (ae_particle (volume.ae_ne 0)), ae_all_iff.2 (ae_particle (volume.ae_ne (cz t)))] with x h1 h2 h3
    --> x : Config 12;  h1 : ∀ (i j : Fin 12), i ≠ j → x i ≠ x j;  h2 : ∀ (i : Fin 12), x i ≠ 0
    --> h3 : ∀ (i : Fin 12), x i ≠ cz t  ⊢ … ≤ (mol t).potential x * ψ x ^ 2
    gcongr ?_ * _
    --> ⊢ … + ∑ i, ∑ j < i, GS 10 ‖x i - x j‖ ≤ (mol t).potential x
    have A := sum_le_sum (s := univ) fun i _ => add_le_add (rok_le F F.2.2.1.1 (norm_pos_iff.2 (h2 i)) (norm_nonneg _)) (rok_le F F.2.2.1.2.1 (norm_sub_pos_iff.2 (h3 i)) (norm_nonneg _))
    --> A : ∑ i, (625e-4 + 625e-4) ≤ ∑ i, (GS 0 ‖x i‖ - GS 12 ‖x i‖ + XF 0 ‖x i‖ + 16e-7 / ‖x i‖ ^ 2 + -8 / ‖x i‖ + (GS 2 ‖x i - cz t‖ - GS 12 ‖x i - cz t‖ + XF 1 ‖x i - cz t‖ + 8e-7 / ‖x i - cz t‖ ^ 2 + -4 / ‖x i - cz t‖))
    have B := sum_le_sum (s := univ) fun i _ => sum_le_sum (s := Iio i) fun j hj => rok_le F F.2.2.1.2.2 (norm_sub_pos_iff.2 (h1 i j (mem_Iio.1 hj).ne')) (norm_nonneg _)
    --> B : ∑ i, ∑ i < i, -2e-3 ≤ ∑ i, ∑ i_1 < i, (GS 12 ‖x i - x i_1‖ - GS 10 ‖x i - x i_1‖ + XF 2 ‖x i - x i_1‖ + 0 / ‖x i - x i_1‖ ^ 2 + 1 / ‖x i - x i_1‖)
    have C := ons F ht x
    --> C : ∑ i, (XF 0 ‖x i‖ + XF 1 ‖x i - cz t‖) - 6 * Kc 0 0 - (Ec 0 0 0 + Ec 1 1 0) / 2 - Ec 0 1 t ≤ ∑ i, ∑ j < i, Kc 0 ‖x i - x j‖
    have n : ∑ i : Fin 12, ∑ j ∈ Iio i, (-0.002:ℝ) = -0.132 := by simp [Fin.sum_univ_succ]; /-> ⊢ -((1 + 1 + 1 + 1 + 1 + 1 + 1 + 1 + 1 + 1 + 1) * 2e-3) + -((1 + 1 + 1 + 1 + 1 + 1 + 1 + 1 + 1 + 1) * 2e-3) + -((1 + 1 + 1 + 1 + 1 + 1 + 1 + 1 + 1) * 2e-3) + -((1 + 1 + 1 + 1 + 1 + 1 + 1 + 1) * 2e-3) + -((1 + 1 + 1 + 1 + 1 + 1 + 1) * 2e-3) + -((1 + 1 + 1 + 1 + 1 + 1) * 2e-3) + -((1 + 1 + 1 + 1 + 1) * 2e-3) + -((1 + 1 + 1 + 1) * 2e-3) + -((1 + 1 + 1) * 2e-3) + -((1 + 1) * 2e-3) + -2e-3 = -0.132 -/ norm_num
    rw [n] at B
    --> B : -0.132 ≤ …
    rw [mol_pot ht]
    --> ⊢ … ≤ ∑ i, ∑ j < i, 1 / ‖x i - x j‖ - ∑ i, (8 / ‖x i‖ + 4 / ‖x i - cz t‖) + 32 / t
    simp [XF, GS12 F, sum_add_distrib] at B
    --> B : -0.132 ≤ -∑ x_1, ∑ x_2 < x_1, GS 10 ‖x x_1 - x x_2‖ + -∑ x_1, ∑ x_2 < x_1, Kc 0 ‖x x_1 - x x_2‖ + ∑ x_1, ∑ x_2 < x_1, ‖x x_1 - x x_2‖⁻¹
    simp [GS12 F, sum_add_distrib, VV, e00, div_eq_mul_inv] at A C ⊢
    --> A : 12 * 625e-4 + 12 * 625e-4 ≤ ∑ x_1, GS 0 ‖x x_1‖ + ∑ x_1, XF 0 ‖x x_1‖ + ∑ x_1, 16e-7 * (‖x x_1‖ ^ 2)⁻¹ + -∑ x_1, 8 * ‖x x_1‖⁻¹ + (∑ x_1, GS 2 ‖x x_1 - cz t‖ + ∑ x_1, XF 1 ‖x x_1 - cz t‖ + ∑ x_1, 8e-7 * (‖x x_1 - cz t‖ ^ 2)⁻¹ + -∑ x_1, 4 * ‖x x_1 - cz t‖⁻¹)
    --> C : ∑ x_1, XF 0 ‖x x_1‖ + ∑ x_1, XF 1 ‖x x_1 - cz t‖ ≤ ∑ i, ∑ j < i, Kc 0 ‖x i - x j‖ + Ec 0 1 t + (Ec 0 0 0 + Ec 1 1 0) * 2⁻¹ + 6 * Kc 0 0
    --> ⊢ 1.5 - 0.132 - 6 * Kc 0 0 - (Ec 0 0 0 + Ec 1 1 0) * 2⁻¹ + 32 * t⁻¹ - Ec 0 1 t - 12 * k + (12 * k - ∑ x_1, GS 0 ‖x x_1‖ - ∑ x_1, GS 2 ‖x x_1 - cz t‖ - ∑ x_1, 16e-7 * (‖x x_1‖ ^ 2)⁻¹ - ∑ x_1, 8e-7 * (‖x x_1 - cz t‖ ^ 2)⁻¹) + ∑ i, ∑ j < i, GS 10 ‖x i - x j‖ ≤ ∑ x_1, ∑ x_2 < x_1, ‖x x_1 - x x_2‖⁻¹ - (∑ x_1, 8 * ‖x x_1‖⁻¹ + ∑ x_1, 4 * ‖x x_1 - cz t‖⁻¹) + 32 * t⁻¹
    linarith
  generalize e00+32/t-Ec 0 1 t-12*k = e at b ⊢
  --> e : ℝ;  b : ∫ (x : Config 12), (e + … + ∑ i, ∑ j < i, GS 10 ‖x i - x j‖) * ψ x ^ 2 ≤ …
  --> ⊢ e + ∑ i, R i + ∑ i, ∑ j < i, ∫ (x : Config 12), GS 10 ‖x i - x j‖ * ψ x ^ 2 ≤ (mol t).energy ψ
  simp only [add_mul, sum_mul, sub_mul, mul_assoc] at b
  --> b : ∫ (x : Config 12), e * ψ x ^ 2 + ∑ x_1, (VV k 0 2 t (x x_1) * ψ x ^ 2 - 16e-7 * (1 / ‖x x_1‖ ^ 2 * ψ x ^ 2) - 8e-7 * (1 / ‖x x_1 - cz t‖ ^ 2 * ψ x ^ 2)) + ∑ x_1, ∑ i < x_1, GS 10 ‖x x_1 - x i‖ * ψ x ^ 2 ≤ …
  simp (disch := fun_prop) only [integral_add, integral_sub, integral_finsetSum, integral_const_mul, S.n] at b
  --> b : e * 1 + ∑ x, (((∫ (a : Config 12), VV k 0 2 t (a x) * ψ a ^ 2) - 16e-7 * ∫ (a : Config 12), 1 / ‖a x‖ ^ 2 * ψ a ^ 2) - 8e-7 * ∫ (a : Config 12), 1 / ‖a x - cz t‖ ^ 2 * ψ a ^ 2) + ∑ x, ∑ i < x, ∫ (a : Config 12), GS 10 ‖a x - a i‖ * ψ a ^ 2 ≤ …
  rw [mol_en _ T.trial]
  --> ⊢ … ≤ ∑ i, (∫ (x : Config 12), gradSqOf i ψ x) / 2 + ∫ (x : Fin 12 → Space), (mol t).potential x * ψ x ^ 2
  refine le_trans ?_ (add_le_add le_rfl b)
  --> ⊢ … ≤ … + (e * 1 + ∑ x, (((∫ (a : Config 12), VV k 0 2 t (a x) * ψ a ^ 2) - 16e-7 * ∫ (a : Config 12), 1 / ‖a x‖ ^ 2 * ψ a ^ 2) - 8e-7 * ∫ (a : Config 12), 1 / ‖a x - cz t‖ ^ 2 * ψ a ^ 2) + ∑ x, ∑ i < x, ∫ (a : Config 12), GS 10 ‖a x - a i‖ * ψ a ^ 2)
  rw [← add_assoc, add_left_comm, mul_one, ← sum_add_distrib]; gcongr with i
  --> i : Fin 12;  a✝ : i ∈ univ
  --> ⊢ R i ≤ … + (((∫ (a : Config 12), VV k 0 2 t (a i) * ψ a ^ 2) - 16e-7 * ∫ (a : Config 12), 1 / ‖a i‖ ^ 2 * ψ a ^ 2) - 8e-7 * ∫ (a : Config 12), 1 / ‖a i - cz t‖ ^ 2 * ψ a ^ 2)
  have h := hardy_nucleus T i 0; have a := a i
  --> h : ∫ (x : Config 12), 1 / ‖x i - 0‖ ^ 2 * ψ x ^ 2 ≤ 4 * ∫ (x : Config 12), gradSqOf i ψ x
  --> a : R i ≤ (0.99997 / 2 * ∫ (x : Config 12), 1 * gradSqOf i ψ x) + ∫ (x : Config 12), VV k 0 2 t (x i) * ψ x ^ 2
  have : 0 ≤ ∫ x, gradSqOf i ψ x := by unfold gradSqOf; /-> ⊢ 0 ≤ ∫ (x : Config 12), ∑ k, pd (unitOf i k) ψ x ^ 2 -/ positivity
  simp only [sub_zero, one_mul] at h a; /-> h : ∫ (x : Config 12), 1 / ‖x i‖ ^ 2 * ψ x ^ 2 ≤ 4 * ∫ (x : Config 12), gradSqOf i ψ x;  a : R i ≤ (0.99997 / 2 * ∫ (x : Config 12), gradSqOf i ψ x) + ∫ (x : Config 12), VV k 0 2 t (x i) * ψ x ^ 2 -/ linarith [hardy_nucleus T i (cz t)]
lemma Cert.low {t k c} (ht : 0≤t) (h : Cert (VV k 0 2 t) c) : Low t (e00+32/t-Ec 0 1 t-12*k-c) := fun ψ S => by
  --> ⊢ e00 + 32 / t - Ec 0 1 t - 12 * k - c ≤ (mol t).energy ψ
  obtain ⟨Q, R, a, b, d⟩ := h ψ S (fun _ => 1) (by fun_prop) (by simp) 0
  --> Q : (Space → ℝ) → ℝ;  R : Fin 12 → ℝ;  a : ∀ (i : Fin 12), (Slice.one i).Lifts ψ Q (R i)
  --> b : ∀ (u : Space → ℝ), Test u → Q u ≤ q1 (VV k 0 2 t) fun x => 1 * u (x + 0)
  --> d : -c ≤ ∑ i, R i + ∑ i, ∑ k < i, ∫ (x : Config 12), 1 ^ 2 * 1 ^ 2 * GS 10 ‖x i - x k‖ * ψ x ^ 2
  have := reduce F (k := k) ht S a (by simpa using b)
  --> this : e00 + 32 / t - Ec 0 1 t - 12 * k + ∑ i, R i + ∑ i, ∑ j < i, ∫ (x : Config 12), GS 10 ‖x i - x j‖ * ψ x ^ 2 ≤ (mol t).energy ψ
  simp only [one_pow, one_mul] at d; /-> d : -c ≤ ∑ i, R i + ∑ x, ∑ x_1 < x, ∫ (x_2 : Config 12), GS 10 ‖x_2 x - x_2 x_1‖ * ψ x_2 ^ 2 -/ linarith
omit F in lemma q1_shift (V u : Space → ℝ) (c) : q1 V (fun x => u (x+c)) = q1 (fun x => V (x-c)) u := by
  unfold q1; rw [← integral_add_right_eq_self (gradSq u) c, ← integral_add_right_eq_self (fun x => V (x-c)*u x^2) c]
  --> ⊢ (0.99997 / 2 * ∫ (x : Space), gradSq (fun x => u (x + c)) x) + ∫ (x : Space), V x * (fun x => u (x + c)) x ^ 2 = 0.99997 / 2 * ∫ (x : Space), gradSq u (x + c) ∂volume + ∫ (x : Space), V (x + c - c) * u (x + c) ^ 2 ∂volume
  simp [gradSq, pd, fderiv_comp_add_right]
omit F in lemma grad_lip {f : Space → ℝ} {K} (h : LipschitzWith K f) (x) : gradSq f x ≤ (K:ℝ)^2 := by
  have := (EuclideanSpace.basisFun (Fin 3) ℝ).norm_dual (fderiv ℝ f x)
  --> this : ‖fderiv ℝ f x‖ ^ 2 = ∑ i, (fderiv ℝ f x) ((EuclideanSpace.basisFun (Fin 3) ℝ) i) ^ 2
  simp only [EuclideanSpace.basisFun_apply] at this
  --> this : ‖fderiv ℝ f x‖ ^ 2 = ∑ x_1, (fderiv ℝ f x) (EuclideanSpace.single x_1 1) ^ 2
  exact this.symm.trans_le (by gcongr; /-> ⊢ ‖fderiv ℝ f x‖ ≤ ↑K -/ exact norm_fderiv_le_of_lipschitz ℝ h)
lemma far (G : Glob.Facts) {t s s' k c c'} (ht : cst 6≤t) (h : Cert (VV k 4 8 s) c) (h' : Cert (VV k 6 8 s') c') : Low t (e00-0.004-12*(k-0.0039)-c-c') := fun ψ S => by
  --> ⊢ e00 - 4e-3 - 12 * (k - 39e-4) - c - c' ≤ (mol t).energy ψ
  obtain ⟨⟨g1, g2, g3, g4, g5⟩, ⟨a1, a2, a3, a4⟩, ⟨b1, b2, b3, b4⟩, ⟨c1, c2, -⟩, -⟩ := G
  --> g1 : 0 < cst 4;  g2 : cst 4 < cst 5;  g3 : cst 5 < cst 6;  g4 : cst 8 * (cst 5 - cst 4) ≥ π / 2
  --> g5 : cst 8 ^ 2 / 2 ≤ cst 7;  a1 : rok 15 12 2 4 0 0 (cst 6 - cst 4) (-cst 0) = 1
  --> a2 : rok 16 12 2 4 0 0 (cst 6 - cst 5) (-cst 1) = 1;  a3 : rok 17 12 0 4 0 0 (cst 5) (-cst 2) = 1
  --> a4 : rok 18 12 0 4 0 0 (cst 4) (-cst 3) = 1;  b1 : rok 19 4 0 4 0 0 0 (cst 0) = 1
  --> b2 : rok 20 4 0 4 0 0 (cst 4) (cst 1 + cst 7) = 1;  b3 : rok 21 6 2 4 0 0 0 (cst 2) = 1
  --> b4 : rok 22 6 2 4 0 0 (cst 6 - cst 5) (cst 3 + cst 7) = 1
  --> c1 : rok 23 12 12 3 0 32 (cst 6) (-4e-3) = 1;  c2 : rok 4 8 12 4 0 0 0 39e-4 = 1
  have t0 : 0<t := by linarith
  have k0 : 0 < cst 8 := by by_contra! h; /-> h : cst 8 ≤ 0  ⊢ False -/ nlinarith [pi_pos]
  let θ (x : Space) := max 0 (min (π/2) (cst 8*(‖x‖-cst 4)))
  have L : LipschitzWith ⟨cst 8, k0.le⟩ θ := ((LipschitzWith.of_dist_le_mul fun x y => by
    --> x y : Space  ⊢ dist (cst 8 * (‖x‖ - cst 4)) (cst 8 * (‖y‖ - cst 4)) ≤ ↑⟨cst 8, ⋯⟩ * dist x y
    rw [Real.dist_eq, ← mul_sub, abs_mul, abs_of_pos k0, sub_sub_sub_cancel_right, dist_eq_norm]; exact mul_le_mul_of_nonneg_left (abs_norm_sub_norm_le ..) k0.le).const_min _).const_max _
  have Tθ : Tempered θ := .of_lipschitz L
  have t1 x (h : ‖x‖ ≤ cst 4) : θ x = 0 := max_eq_left (min_le_of_right_le (by nlinarith))
  have t2 x (h : cst 5 ≤ ‖x‖) : θ x = π/2 := by simp only [θ]; /-> ⊢ max 0 (min (π / 2) (cst 8 * (‖x‖ - cst 4))) = π / 2 -/ rw [min_eq_left (by nlinarith), max_eq_right (by positivity)]
  have z1 x (h : θ x = 0) : gradSq θ x = 0 := by simp [gradSq, pd, IsLocalMin.fderiv_eq_zero (f := θ) (a := x) (.of_forall fun y => h.trans_le (le_max_left ..))]
  have z2 x (h : θ x = π/2) : gradSq θ x = 0 := by simp [gradSq, pd, IsLocalMax.fderiv_eq_zero (f := θ) (a := x) (.of_forall fun y => (max_le (by positivity) (min_le_left ..)).trans_eq h.symm)]
  clear_value θ
  obtain ⟨Q, R, a, b, d⟩ := h ψ S (fun x => cos (θ x)) (by fun_prop) (fun _ => cos_sq_le_one _) 0
  --> Q : (Space → ℝ) → ℝ;  R : Fin 12 → ℝ;  a : ∀ (i : Fin 12), (Slice.one i).Lifts ψ Q (R i)
  --> b : ∀ (u : Space → ℝ), Test u → Q u ≤ q1 (VV k 4 8 s) fun x => cos (θ (x + 0)) * u (x + 0)
  --> d : -c ≤ ∑ i, R i + ∑ i, ∑ k < i, ∫ (x : Config 12), cos (θ (x i)) ^ 2 * cos (θ (x k)) ^ 2 * GS 10 ‖x i - x k‖ * ψ x ^ 2
  obtain ⟨Q', R', a', b', d'⟩ := h' ψ S (fun x => sin (θ x)) (by fun_prop) (fun _ => sin_sq_le_one _) (cz t)
  --> Q' : (Space → ℝ) → ℝ;  R' : Fin 12 → ℝ;  a' : ∀ (i : Fin 12), (Slice.one i).Lifts ψ Q' (R' i)
  --> b' : ∀ (u : Space → ℝ), Test u → Q' u ≤ q1 (VV k 6 8 s') fun x => sin (θ (x + cz t)) * u (x + cz t)
  --> d' : -c' ≤ ∑ i, R' i + ∑ i, ∑ k < i, ∫ (x : Config 12), sin (θ (x i)) ^ 2 * sin (θ (x k)) ^ 2 * GS 10 ‖x i - x k‖ * ψ x ^ 2
  have r := reduce F (k := k-0.0039) t0.le S (fun i => (a i).add (a' i)) fun u hu => by
    --> u : Space → ℝ;  hu : Test u  ⊢ Q u + Q' u ≤ q1 (VV (k - 39e-4) 0 2 t) u
    refine (add_le_add (b u hu) (b' u hu)).trans ?_
    --> ⊢ ((q1 (VV k 4 8 s) fun x => cos (θ (x + 0)) * u (x + 0)) + q1 (VV k 6 8 s') fun x => sin (θ (x + cz t)) * u (x + cz t)) ≤ q1 (VV (k - 39e-4) 0 2 t) u
    rw [q1_shift _ (fun x => sin (θ x)*u x)]; simp only [add_zero]
    --> ⊢ ((q1 (VV k 4 8 s) fun x => cos (θ x) * u x) + q1 (fun x => VV k 6 8 s' (x - cz t)) fun x => sin (θ x) * u x) ≤ q1 (VV (k - 39e-4) 0 2 t) u
    have T1 : Trial fun x => cos (θ x)*u x := by fun_prop
    have T2 : Trial fun x => sin (θ x)*u x := by fun_prop
    have e (V v : Space → ℝ) (hV : Tempered V) (hv : Trial v) : q1 V v = ∫ x, (0.99997/2*gradSq v x+V x*v x^2) := by
      rw [integral_add (by fun_prop) (by fun_prop), integral_const_mul]; /-> ⊢ q1 V v = (0.99997 / 2 * ∫ (a : Space), gradSq v a) + ∫ (a : Space), V a * v a ^ 2 -/ rfl
    rw [e _ _ (by fun_prop) T1, e _ _ (by fun_prop) T2, e _ _ (by fun_prop) hu.trial, ← integral_add (by fun_prop) (by fun_prop)]
    --> ⊢ ∫ (a : Space), 0.99997 / 2 * gradSq (fun x => cos (θ x) * u x) a + VV k 4 8 s a * (cos (θ a) * u a) ^ 2 + (0.99997 / 2 * gradSq (fun x => sin (θ x) * u x) a + VV k 6 8 s' (a - cz t) * (sin (θ a) * u a) ^ 2) ≤ ∫ (x : Space), 0.99997 / 2 * gradSq u x + VV (k - 39e-4) 0 2 t x * u x ^ 2
    refine integral_mono_ae (by fun_prop) (by fun_prop) ?_
    --> ⊢ (fun a => …) ≤ᵐ[volume] fun x => …
    filter_upwards [Tθ.ae_differentiableAt, volume.ae_ne 0, volume.ae_ne (cz t), volume.ae_ne (cz s), volume.ae_ne (cz t+cz s')] with x D n1 n2 n3 n4
    --> x : Space;  D : DifferentiableAt ℝ θ x;  n1 : x ≠ 0;  n2 : x ≠ cz t;  n3 : x ≠ cz s
    --> n4 : x ≠ cz t + cz s'
    --> ⊢ 0.99997 / 2 * gradSq (fun x => cos (θ x) * u x) x + VV k 4 8 s x * (cos (θ x) * u x) ^ 2 + (0.99997 / 2 * gradSq (fun x => sin (θ x) * u x) x + VV k 6 8 s' (x - cz t) * (sin (θ x) * u x) ^ 2) ≤ …
    have I : gradSq (fun x => cos (θ x)*u x) x + gradSq (fun x => sin (θ x)*u x) x = gradSq u x+gradSq θ x*u x^2 := by
      simp only [gradSq, sum_mul, ← sum_add_distrib, pd_mul D.cos (hu.differentiable x), pd_mul D.sin (hu.differentiable x), pd_comp (hasDerivAt_cos _) D, pd_comp (hasDerivAt_sin _) D]
      --> ⊢ ∑ x_1, ((-sin (θ x) * pd (unit x_1) θ x * u x + cos (θ x) * pd (unit x_1) u x) ^ 2 + (cos (θ x) * pd (unit x_1) θ x * u x + sin (θ x) * pd (unit x_1) u x) ^ 2) = ∑ x_1, (pd (unit x_1) u x ^ 2 + pd (unit x_1) θ x ^ 2 * u x ^ 2)
      exact sum_congr rfl fun k _ => by linear_combination (pd (unit k) u x^2+pd (unit k) θ x^2*u x^2)*sin_sq_add_cos_sq (θ x)
    have K {c a b r0 L} (h : rok c a b 4 0 0 r0 L = 1) {r} (hr : 0<r) (h0 : r0≤r) : L ≤ GS a r-GS b r := by simpa [XF] using rok_le F h hr h0
    rw [← norm_pos_iff] at n1; rw [← norm_sub_pos_iff] at n2 n3 n4; rw [← sub_sub] at n4
    --> n1 : 0 < ‖x‖;  n2 : 0 < ‖x - cz t‖;  n3 : 0 < ‖x - cz s‖;  n4 : 0 < ‖x - cz t - cz s'‖
    have tri : t ≤ ‖x‖+‖x-cz t‖ := by simpa [cz_norm t0.le] using norm_sub_le x (x-cz t)
    have gl : gradSq θ x ≤ cst 8^2 := grad_lip L x
    have A1 := K a1 n2; have A2 := K a2 n2; have A3 := K a3 n1; have A4 := K a4 n1
    --> A1 : cst 6 - cst 4 ≤ ‖x - cz t‖ → -cst 0 ≤ GS 12 ‖x - cz t‖ - GS 2 ‖x - cz t‖
    --> A2 : cst 6 - cst 5 ≤ ‖x - cz t‖ → -cst 1 ≤ GS 12 ‖x - cz t‖ - GS 2 ‖x - cz t‖
    --> A3 : cst 5 ≤ ‖x‖ → -cst 2 ≤ GS 12 ‖x‖ - GS 0 ‖x‖;  A4 : cst 4 ≤ ‖x‖ → -cst 3 ≤ GS 12 ‖x‖ - GS 0 ‖x‖
    have C1 := K c2 n3 n3.le; have C2 := K c2 n4 n4.le
    --> C1 : 39e-4 ≤ GS 8 ‖x - cz s‖ - GS 12 ‖x - cz s‖
    --> C2 : 39e-4 ≤ GS 8 ‖x - cz t - cz s'‖ - GS 12 ‖x - cz t - cz s'‖
    simp only [GS12 F] at A1 A2 A3 A4 C1 C2
    --> A1 : cst 6 - cst 4 ≤ ‖x - cz t‖ → -cst 0 ≤ 0 - GS 2 ‖x - cz t‖
    --> A2 : cst 6 - cst 5 ≤ ‖x - cz t‖ → -cst 1 ≤ 0 - GS 2 ‖x - cz t‖
    --> A3 : cst 5 ≤ ‖x‖ → -cst 2 ≤ 0 - GS 0 ‖x‖;  A4 : cst 4 ≤ ‖x‖ → -cst 3 ≤ 0 - GS 0 ‖x‖
    --> C1 : 39e-4 ≤ GS 8 ‖x - cz s‖ - 0;  C2 : 39e-4 ≤ GS 8 ‖x - cz t - cz s'‖ - 0
    have P1 : 0 ≤ cos (θ x)^2*(VV (k-0.0039) 0 2 t x - VV k 4 8 s x - gradSq θ x/2) := by
      unfold VV; rcases le_total (cst 5) ‖x‖ with h | h
      --> h : cst 5 ≤ ‖x‖
      --> ⊢ 0 ≤ cos (θ x) ^ 2 * (k - 39e-4 - GS 0 ‖x‖ - GS 2 ‖x - cz t‖ - (k - GS 4 ‖x‖ - GS 8 ‖x - cz s‖) - gradSq θ x / 2)
      · simp [t2 x h]
      --> h : ‖x‖ ≤ cst 5
      --> ⊢ 0 ≤ cos (θ x) ^ 2 * (k - 39e-4 - GS 0 ‖x‖ - GS 2 ‖x - cz t‖ - (k - GS 4 ‖x‖ - GS 8 ‖x - cz s‖) - gradSq θ x / 2)
      refine mul_nonneg (sq_nonneg _) ?_
      --> ⊢ 0 ≤ k - 39e-4 - GS 0 ‖x‖ - GS 2 ‖x - cz t‖ - (k - GS 4 ‖x‖ - GS 8 ‖x - cz s‖) - gradSq θ x / 2
      rcases le_total ‖x‖ (cst 4) with g | g
      --> g : ‖x‖ ≤ cst 4
      · linarith [z1 x (t1 x g), A1 (by linarith), K b1 n1 n1.le]
      --> g : cst 4 ≤ ‖x‖
      · linarith [A2 (by linarith), K b2 n1 g]
    have P2 : 0 ≤ sin (θ x)^2*(VV (k-0.0039) 0 2 t x - VV k 6 8 s' (x-cz t) - gradSq θ x/2) := by
      unfold VV; rcases le_total ‖x‖ (cst 4) with h | h
      --> h : ‖x‖ ≤ cst 4
      --> ⊢ 0 ≤ sin (θ x) ^ 2 * (k - 39e-4 - GS 0 ‖x‖ - GS 2 ‖x - cz t‖ - (k - GS 6 ‖x - cz t‖ - GS 8 ‖x - cz t - cz s'‖) - gradSq θ x / 2)
      · simp [t1 x h]
      --> h : cst 4 ≤ ‖x‖
      --> ⊢ 0 ≤ sin (θ x) ^ 2 * (k - 39e-4 - GS 0 ‖x‖ - GS 2 ‖x - cz t‖ - (k - GS 6 ‖x - cz t‖ - GS 8 ‖x - cz t - cz s'‖) - gradSq θ x / 2)
      refine mul_nonneg (sq_nonneg _) ?_
      --> ⊢ 0 ≤ k - 39e-4 - GS 0 ‖x‖ - GS 2 ‖x - cz t‖ - (k - GS 6 ‖x - cz t‖ - GS 8 ‖x - cz t - cz s'‖) - gradSq θ x / 2
      rcases le_total (cst 5) ‖x‖ with g | g
      --> g : cst 5 ≤ ‖x‖
      · linarith [z2 x (t2 x g), A3 g, K b3 n2 n2.le]
      --> g : ‖x‖ ≤ cst 5
      · linarith [A4 h, K b4 n2 (by linarith)]
    have P := mul_nonneg (add_nonneg P1 P2) (sq_nonneg (u x))
    --> P : 0 ≤ (cos (θ x) ^ 2 * (VV (k - 39e-4) 0 2 t x - VV k 4 8 s x - gradSq θ x / 2) + sin (θ x) ^ 2 * (VV (k - 39e-4) 0 2 t x - VV k 6 8 s' (x - cz t) - gradSq θ x / 2)) * u x ^ 2
    have P3 : 0 ≤ gradSq θ x*u x^2 := by unfold gradSq; /-> ⊢ 0 ≤ (∑ k, pd (unit k) θ x ^ 2) * u x ^ 2 -/ positivity
    simp only [mul_pow, sin_sq] at P ⊢; /-> P : 0 ≤ (… + (1 - cos (θ x) ^ 2) * …) * u x ^ 2  ⊢ … + VV k 4 8 s x * (cos (θ x) ^ 2 * u x ^ 2) + (… + VV k 6 8 s' (x - cz t) * ((1 - cos (θ x) ^ 2) * u x ^ 2)) ≤ … -/ linarith only [P, I, P3]
  --> r : e00 + 32 / t - Ec 0 1 t - 12 * (k - 39e-4) + ∑ i, (R i + R' i) + ∑ i, ∑ j < i, ∫ (x : Config 12), GS 10 ‖x i - x j‖ * ψ x ^ 2 ≤ (mol t).energy ψ
  have T := S.t
  --> T : Test ψ
  have w := sum_le_sum (s := univ) fun i _ => sum_le_sum (s := Iio i) fun k hk => show
      (∫ x, cos (θ (x i))^2*cos (θ (x k))^2*GS 10 ‖x i-x k‖*ψ x^2) + (∫ x, sin (θ (x i))^2*sin (θ (x k))^2*GS 10 ‖x i-x k‖*ψ x^2) ≤ ∫ x, GS 10 ‖x i-x k‖*ψ x^2 by
    rw [← integral_add (by fun_prop) (by fun_prop)]
    --> ⊢ ∫ (a : Config 12), cos (θ (a i)) ^ 2 * cos (θ (a k)) ^ 2 * GS 10 ‖a i - a k‖ * ψ a ^ 2 + sin (θ (a i)) ^ 2 * sin (θ (a k)) ^ 2 * GS 10 ‖a i - a k‖ * ψ a ^ 2 ≤ …
    refine integral_mono_ae (by fun_prop) (by fun_prop) ?_
    --> ⊢ (fun a => …) ≤ᵐ[volume] fun x => GS 10 ‖x i - x k‖ * ψ x ^ 2
    filter_upwards [ae_distinct] with x hx
    --> x : Config 12;  hx : ∀ (i j : Fin 12), i ≠ j → x i ≠ x j
    --> ⊢ cos (θ (x i)) ^ 2 * cos (θ (x k)) ^ 2 * GS 10 ‖x i - x k‖ * ψ x ^ 2 + sin (θ (x i)) ^ 2 * sin (θ (x k)) ^ 2 * GS 10 ‖x i - x k‖ * ψ x ^ 2 ≤ GS 10 ‖x i - x k‖ * ψ x ^ 2
    have : 0 < GS 10 ‖x i-x k‖ := (GS_inv F (p := 5) (by omega) (norm_sub_pos_iff.2 (hx i k (mem_Iio.1 hk).ne'))).1
    have : 0 ≤ (cos (θ (x i))^2*sin (θ (x k))^2+sin (θ (x i))^2*cos (θ (x k))^2)*GS 10 ‖x i-x k‖*ψ x^2 := by positivity
    simp only [sin_sq] at this ⊢; /-> this : 0 ≤ (cos (θ (x i)) ^ 2 * (1 - cos (θ (x k)) ^ 2) + (1 - cos (θ (x i)) ^ 2) * cos (θ (x k)) ^ 2) * GS 10 ‖x i - x k‖ * ψ x ^ 2  ⊢ … + (1 - cos (θ (x i)) ^ 2) * (1 - cos (θ (x k)) ^ 2) * GS 10 ‖x i - x k‖ * ψ x ^ 2 ≤ GS 10 ‖x i - x k‖ * ψ x ^ 2 -/ linarith only [this]
  --> w : ∑ i, ∑ i_1 < i, ((∫ (x : Config 12), cos (θ (x i)) ^ 2 * cos (θ (x i_1)) ^ 2 * GS 10 ‖x i - x i_1‖ * ψ x ^ 2) + ∫ (x : Config 12), sin (θ (x i)) ^ 2 * sin (θ (x i_1)) ^ 2 * GS 10 ‖x i - x i_1‖ * ψ x ^ 2) ≤ ∑ i, ∑ i_1 < i, ∫ (x : Config 12), GS 10 ‖x i - x i_1‖ * ψ x ^ 2
  have e := rok_le F c1 t0 ht
  --> e : -4e-3 ≤ GS 12 t - GS 12 t + XF 3 t + 0 / t ^ 2 + 32 / t
  simp [XF] at e
  --> e : Ec 0 1 t ≤ 32 / t + 4e-3
  simp only [sum_add_distrib] at w r; /-> w : (∑ x, ∑ x_1 < x, ∫ (x_2 : Config 12), cos (θ (x_2 x)) ^ 2 * cos (θ (x_2 x_1)) ^ 2 * GS 10 ‖x_2 x - x_2 x_1‖ * ψ x_2 ^ 2) + ∑ x, ∑ x_1 < x, ∫ (x_2 : Config 12), sin (θ (x_2 x)) ^ 2 * sin (θ (x_2 x_1)) ^ 2 * GS 10 ‖x_2 x - x_2 x_1‖ * ψ x_2 ^ 2 ≤ …;  r : … + (∑ x, R x + ∑ x, R' x) + … ≤ (mol t).energy ψ -/ linarith
end
end B
end
end

-- Module Fk
section
noncomputable section
namespace B
open QM Finset
variable {ι : Type} [Fintype ι] [DecidableEq ι] {X : Type}
abbrev T4 (ι : Type) := ι → ι → ι → ι → ℝ
def dl (p q : ι) : ℝ := if p=q then 1 else 0
lemma pk_inner (v : X → Fock) : PosKernel fun x y => inner ℝ (v x) (v y) := ⟨fun _ _ => real_inner_comm .., fun n c x => by
  have := real_inner_self_nonneg (x := ∑ i, c i • v (x i))
  rw [sum_inner] at this; simp only [inner_sum, real_inner_smul_left, real_inner_smul_right] at this
  exact this.trans_eq (sum_congr rfl fun i _ => sum_congr rfl fun j _ => by ring)⟩
lemma pk_congr {K L : X → X → ℝ} (h : PosKernel K) (e : ∀ x y, K x y = L x y) : PosKernel L := by rwa [← funext₂ e]
lemma pk_tr [Fintype X] {K L : X → X → ℝ} (h : PosKernel K) (g : PosKernel L) : 0 ≤ ∑ x, ∑ y, K x y * L x y := by
  simpa using (h.mul g).sum_nonneg univ (fun _ => 1) id
lemma pk_two {Y : Type} {K : X → X → ℝ} (h : PosKernel K) (a b : Y → X) (s : ℝ) :
    PosKernel fun x y => K (a x) (a y) + s*K (a x) (b y) + s*K (b x) (a y) + s^2*K (b x) (b y) :=
  ⟨fun x y => by simp only [h.symm (a x), h.symm (b x)]; ring, fun n c x => by
    --> ⊢ 0 ≤ ∑ i, ∑ j, c i * (K (a (x i)) (a (x j)) + s * K (a (x i)) (b (x j)) + s * K (b (x i)) (a (x j)) + s ^ 2 * K (b (x i)) (b (x j))) * c j
    refine (h.sum_nonneg univ (Sum.elim c (fun i => s*c i)) (Sum.elim (a ∘ x) (b ∘ x))).trans_eq ?_
    --> ⊢ ∑ i, ∑ j, Sum.elim c (fun i => s * c i) i * K (Sum.elim (a ∘ x) (b ∘ x) i) (Sum.elim (a ∘ x) (b ∘ x) j) * Sum.elim c (fun i => s * c i) j = …
    simp only [Fintype.sum_sum_type, ← sum_add_distrib]
    exact sum_congr rfl fun i _ => sum_congr rfl fun j _ => by simp; /-> i : Fin n;  x✝¹ : i ∈ univ;  j : Fin n;  x✝ : j ∈ univ  ⊢ c i * K (a (x i)) (a (x j)) * c j + c i * K (a (x i)) (b (x j)) * (s * c j) + (s * c i * K (b (x i)) (a (x j)) * c j + s * c i * K (b (x i)) (b (x j)) * (s * c j)) = … -/ ring⟩
lemma pk_har {K : X → X → ℝ} (h : PosKernel K) (a b c d : X → X) : PosKernel fun x y =>
    (K (a x) (a y)+K (a x) (b y)+K (b x) (a y)+K (b x) (b y)+K (c x) (c y)-K (c x) (d y)-K (d x) (c y)+K (d x) (d y))/4 :=
  pk_congr (((pk_two h a b 1).add (pk_two h c d (-1))).mul (posKernel_rank_one fun _ => 1/2)) fun x y => by ring
def GG (g : ι → ι → ℝ) (D : T4 ι) : Option (ι×ι) → Option (ι×ι) → ℝ
  | none, none => 1
  | none, some x => g x.1 x.2
  | some x, none => g x.1 x.2
  | some x, some y => dl x.2 y.2*g x.1 y.1 + D x.1 y.2 x.2 y.1
structure Rep (g : ι → ι → ℝ) (D : T4 ι) : Prop where
  G : PosKernel (GG g D)
  T : PosKernel fun x y : ι×ι => 3*dl x.2 y.2*g x.1 y.1 - 2*D x.1 y.2 y.1 x.2 - D x.1 y.2 x.2 y.1
  Q : PosKernel fun x y : ι×ι => 4*dl x.1 y.1*dl x.2 y.2 - 2*dl x.1 y.2*dl x.2 y.1 - 2*dl x.1 y.1*g x.2 y.2 - 2*dl x.2 y.2*g x.1 y.1
    + dl x.1 y.2*g x.2 y.1 + dl x.2 y.1*g x.1 y.2 + D x.1 x.2 y.1 y.2
  H : PosKernel fun p q => 2*dl p q - g p q
  C : ∀ p, ∑ q, D p q p q ≤ 11*g p p
  S : ∀ p q r s, D p q r s = D q p s r
  N : ∑ p, g p p ≤ 12
def Hd (b : ι → ι) (D : T4 ι) : T4 ι := fun p q r s =>
  (D p (b q) r (b s) + D p (b q) (b r) s + D (b p) q r (b s) + D (b p) q (b r) s + D p q r s - D p q (b r) (b s) - D (b p) (b q) r s + D (b p) (b q) (b r) (b s))/4
lemma Rep.har {g : ι → ι → ℝ} {D} (h : Rep g D) {b : ι → ι} (hb : Function.Involutive b) : Rep (fun p q => (g p q+g (b p) (b q))/2) (Hd b D) := by
  have d p q : dl (b p) q = dl p (b q) := by simp [dl, hb.eq_iff]
  have e : ∀ p, b (b p) = p := hb
  refine ⟨pk_congr (pk_har h.G id (Option.map (Prod.map b b)) (Option.map (Prod.map id b)) (Option.map (Prod.map b id))) ?_,
    pk_congr (pk_har h.T id (Prod.map b b) (Prod.map id b) (Prod.map b id)) ?_,
    pk_congr (pk_har h.Q (Prod.map id b) (Prod.map b id) id (Prod.map b b)) ?_, pk_congr (pk_har h.H id b id b) ?_, fun p => ?_, fun p q r s => ?_, ?_⟩
  · rintro (_|x) (_|y) <;> simp [GG, Hd, d, e] <;> ring
  · intro x y; simp [Hd, d, e]; /-> x y : ι × ι  ⊢ (long) -/ ring
  · intro x y; simp [Hd, d, e]; ring
  --> ⊢ ∀ (x y : ι), (2 * dl (id x) (id y) - g (id x) (id y) + (2 * dl (id x) (b y) - g (id x) (b y)) + (2 * dl (b x) (id y) - g (b x) (id y)) + (2 * dl (b x) (b y) - g (b x) (b y)) + (2 * dl (id x) (id y) - g (id x) (id y)) - (2 * dl (id x) (b y) - g (id x) (b y)) - (2 * dl (b x) (id y) - g (b x) (id y)) + (2 * dl (b x) (b y) - g (b x) (b y))) / 4 = 2 * dl x y - (g x y + g (b x) (b y)) / 2
  · intro x y; simp [d, e]; /-> x y : ι  ⊢ (2 * dl x y - g x y + (2 * dl x (b y) - g x (b y)) + (2 * dl x (b y) - g (b x) y) + (2 * dl x y - g (b x) (b y)) + (2 * dl x y - g x y) - (2 * dl x (b y) - g x (b y)) - (2 * dl x (b y) - g (b x) y) + (2 * dl x y - g (b x) (b y))) / 4 = … -/ ring
  --> p : ι  ⊢ ∑ q, Hd b D p q p q ≤ 11 * ((g p p + g (b p) (b p)) / 2)
  · have s (f : ι → ℝ) := hb.bijective.sum_comp f
    --> s : ∀ (f : ι → ℝ), ∑ i, f (b i) = ∑ i, f i
    have a1 := s fun q => D p q (b p) (b q)
    --> a1 : ∑ i, D p (b i) (b p) (b (b i)) = ∑ i, D p i (b p) (b i)
    have a2 := s fun q => D (b p) q p (b q)
    --> a2 : ∑ i, D (b p) (b i) p (b (b i)) = ∑ i, D (b p) i p (b i)
    simp only [e] at a1 a2
    --> a1 : ∑ x, D p (b x) (b p) x = ∑ i, D p i (b p) (b i)
    --> a2 : ∑ x, D (b p) (b x) p x = ∑ i, D (b p) i p (b i)
    simp only [Hd, ← sum_div, sum_add_distrib, sum_sub_distrib]
    --> ⊢ (∑ x, D p (b x) p (b x) + ∑ x, D p (b x) (b p) x + ∑ x, D (b p) x p (b x) + ∑ x, D (b p) x (b p) x + ∑ x, D p x p x - ∑ x, D p x (b p) (b x) - ∑ x, D (b p) (b x) p x + ∑ x, D (b p) (b x) (b p) (b x)) / 4 ≤ 11 * ((g p p + g (b p) (b p)) / 2)
    linarith [h.C p, h.C (b p), s fun q => D p q p q, s fun q => D (b p) q (b p) q]
  --> p q r s : ι  ⊢ Hd b D p q r s = Hd b D q p s r
  · simp only [Hd, h.S p, h.S (b p)]; /-> ⊢ (D (b q) p (b s) r + D (b q) p s (b r) + D q (b p) (b s) r + D q (b p) s (b r) + D q p s r - D q p (b s) (b r) - D (b q) (b p) s r + D (b q) (b p) (b s) (b r)) / 4 = (D q (b p) s (b r) + D q (b p) (b s) r + D (b q) p s (b r) + D (b q) p (b s) r + D q p s r - D q p (b s) (b r) - D (b q) (b p) s r + D (b q) (b p) (b s) (b r)) / 4 -/ ring
  --> ⊢ ∑ p, (g p p + g (b p) (b p)) / 2 ≤ 12
  · rw [← sum_div, sum_add_distrib, hb.bijective.sum_comp fun p => g p p]; /-> ⊢ (∑ x, g x x + ∑ i, g i i) / 2 ≤ 12 -/ linarith [h.N]

lemma rep_modes (M : ℕ) (m : SpinOrbitals (· % 2) (spinCount 12 6)) :
    Rep (fun p q : Fin M => ∑ s ∈ range 2, m.γ (2*p+s) (2*q+s)) fun p q r s => ∑ a ∈ range 2, ∑ b ∈ range 2, m.Γ (2*p+a) (2*q+b) (2*r+a) (2*s+b) := by
  have d0 (p q : Fin M) a : SpinOrbitals.δ (2*p+a) (2*q+a) = dl p q := by simp [SpinOrbitals.δ, dl, Fin.ext_iff]
  have d1 (p q : ℕ) : SpinOrbitals.δ (2*p+0) (2*q+1) = 0 := if_neg (by omega)
  have d2 (p q : ℕ) : SpinOrbitals.δ (2*p+1) (2*q+0) = 0 := if_neg (by omega)
  have s2 (f : ℕ → ℝ) : ∑ s ∈ range 2, f s = f 0 + f 1 := by simp [sum_range_succ]
  let E (a b : ℕ) (x : Fin M × Fin M) := m.c (2*x.2+b) (m.a (2*x.1+a) m.Ψ)
  let F (a b : ℕ) (x : Fin M × Fin M) := m.c (2*x.1+a) (m.c (2*x.2+b) m.Ψ)
  have sw (x y : Fin M × Fin M) a b c d := m.Γ_swap_right (2*x.1+a) (2*y.2+b) (2*x.2+c) (2*y.1+d)
  --> sw : ∀ (x y : Fin M × Fin M) (a b c d : ℕ), m.Γ (2 * ↑x.1 + a) (2 * ↑y.2 + b) (2 * ↑x.2 + c) (2 * ↑y.1 + d) = -m.Γ (2 * ↑x.1 + a) (2 * ↑y.2 + b) (2 * ↑y.1 + d) (2 * ↑x.2 + c)
  simp only [s2]
  --> ⊢ Rep (fun p q => m.γ (2 * ↑p + 0) (2 * ↑q + 0) + m.γ (2 * ↑p + 1) (2 * ↑q + 1)) fun p q r s => m.Γ (2 * ↑p + 0) (2 * ↑q + 0) (2 * ↑r + 0) (2 * ↑s + 0) + m.Γ (2 * ↑p + 0) (2 * ↑q + 1) (2 * ↑r + 0) (2 * ↑s + 1) + (m.Γ (2 * ↑p + 1) (2 * ↑q + 0) (2 * ↑r + 1) (2 * ↑s + 0) + m.Γ (2 * ↑p + 1) (2 * ↑q + 1) (2 * ↑r + 1) (2 * ↑s + 1))
  refine ⟨pk_congr (pk_inner fun x => x.elim m.Ψ fun x => E 0 0 x+E 1 1 x) ?_,
    pk_congr ((((pk_inner (E 0 1)).add (pk_inner (E 1 0))).add ((pk_inner (E 0 1)).add (pk_inner (E 1 0)))).add (pk_inner fun x => E 0 0 x-E 1 1 x)) ?_,
    pk_congr (((pk_inner (F 0 0)).add (pk_inner (F 0 1))).add ((pk_inner (F 1 0)).add (pk_inner (F 1 1)))) ?_,
    pk_congr ((pk_inner fun p : Fin M => m.c (2*p+0) m.Ψ).add (pk_inner fun p : Fin M => m.c (2*p+1) m.Ψ)) ?_, fun p => ?_, fun p q r s => ?_, ?_⟩
  --> ⊢ ∀ (x y : Option (Fin M × Fin M)), inner ℝ (x.elim m.Ψ fun x => E 0 0 x + E 1 1 x) (y.elim m.Ψ fun x => E 0 0 x + E 1 1 x) = GG … (fun p q r s => …) x y
  · rintro (_|x) (_|y) <;> simp only [GG, Option.elim, E]
    --> ⊢ inner ℝ m.Ψ m.Ψ = 1
    · exact m.normal
    --> y : Fin M × Fin M
    --> ⊢ inner ℝ m.Ψ ((m.c (2 * ↑y.2 + 0)) ((m.a (2 * ↑y.1 + 0)) m.Ψ) + (m.c (2 * ↑y.2 + 1)) ((m.a (2 * ↑y.1 + 1)) m.Ψ)) = m.γ (2 * ↑y.1 + 0) (2 * ↑y.2 + 0) + m.γ (2 * ↑y.1 + 1) (2 * ↑y.2 + 1)
    · rw [real_inner_comm]; simp only [inner_add_left, m.adjoint]; /-> ⊢ inner ℝ ((m.a (2 * ↑y.1 + 0)) m.Ψ) ((m.a (2 * ↑y.2 + 0)) m.Ψ) + inner ℝ ((m.a (2 * ↑y.1 + 1)) m.Ψ) ((m.a (2 * ↑y.2 + 1)) m.Ψ) = … -/ rfl
    --> x : Fin M × Fin M
    --> ⊢ inner ℝ ((m.c (2 * ↑x.2 + 0)) ((m.a (2 * ↑x.1 + 0)) m.Ψ) + (m.c (2 * ↑x.2 + 1)) ((m.a (2 * ↑x.1 + 1)) m.Ψ)) m.Ψ = m.γ (2 * ↑x.1 + 0) (2 * ↑x.2 + 0) + m.γ (2 * ↑x.1 + 1) (2 * ↑x.2 + 1)
    · simp only [inner_add_left, m.adjoint]; /-> ⊢ inner ℝ ((m.a (2 * ↑x.1 + 0)) m.Ψ) ((m.a (2 * ↑x.2 + 0)) m.Ψ) + inner ℝ ((m.a (2 * ↑x.1 + 1)) m.Ψ) ((m.a (2 * ↑x.2 + 1)) m.Ψ) = … -/ rfl
    --> x y : Fin M × Fin M  ⊢ (long)
    · simp only [inner_add_left, inner_add_right, m.G, d0, d1, d2, sw x y]; ring
  · intro x y; simp only [E, inner_sub_left, inner_sub_right, m.G, d0, d1, d2, sw x y]; /-> x y : Fin M × Fin M  ⊢ (long) -/ ring
  · intro x y; simp only [F, m.Q, d0, d1, d2, m.γ_comm (2*y.1+_), m.γ_comm (2*y.2+_), m.Γ_comm (2*y.1+_)]; ring
  --> ⊢ ∀ (x y : Fin M), inner ℝ ((m.c (2 * ↑x + 0)) m.Ψ) ((m.c (2 * ↑y + 0)) m.Ψ) + inner ℝ ((m.c (2 * ↑x + 1)) m.Ψ) ((m.c (2 * ↑y + 1)) m.Ψ) = 2 * dl x y - (m.γ (2 * ↑x + 0) (2 * ↑y + 0) + m.γ (2 * ↑x + 1) (2 * ↑y + 1))
  · intro p q; simp only [m.inner_c, m.normal, d0, m.γ_comm (2*p+_)]; simp only [SpinOrbitals.γ]; /-> p q : Fin M  ⊢ dl p q * 1 - inner ℝ ((m.a (2 * ↑q + 0)) m.Ψ) ((m.a (2 * ↑p + 0)) m.Ψ) + (dl p q * 1 - inner ℝ ((m.a (2 * ↑q + 1)) m.Ψ) ((m.a (2 * ↑p + 1)) m.Ψ)) = 2 * dl p q - (inner ℝ ((m.a (2 * ↑q + 0)) m.Ψ) ((m.a (2 * ↑p + 0)) m.Ψ) + inner ℝ ((m.a (2 * ↑q + 1)) m.Ψ) ((m.a (2 * ↑p + 1)) m.Ψ)) -/ ring
  --> p : Fin M
  --> ⊢ ∑ q, (m.Γ (2 * ↑p + 0) (2 * ↑q + 0) (2 * ↑p + 0) (2 * ↑q + 0) + m.Γ (2 * ↑p + 0) (2 * ↑q + 1) (2 * ↑p + 0) (2 * ↑q + 1) + (m.Γ (2 * ↑p + 1) (2 * ↑q + 0) (2 * ↑p + 1) (2 * ↑q + 0) + m.Γ (2 * ↑p + 1) (2 * ↑q + 1) (2 * ↑p + 1) (2 * ↑q + 1))) ≤ 11 * (m.γ (2 * ↑p + 0) (2 * ↑p + 0) + m.γ (2 * ↑p + 1) (2 * ↑p + 1))
  · have h a b (hb : b<2) := m.psd_contraction b (I := univ.image fun q : Fin M => 2*q+b) (by simp; omega) 1 (fun _ => 2*p+a) fun _ => 1
    --> h : ∀ (a b : ℕ), b < 2 → 0 ≤ ∑ i ∈ range 1, ∑ j ∈ range 1, 1 * (fun i j => (↑(spinCount 12 6 b) - SpinOrbitals.δ ((2 * ↑p + a) % 2) b) * m.γ (2 * ↑p + a) (2 * ↑p + a) - ∑ r ∈ image (fun q => 2 * ↑q + b) univ, m.Γ (2 * ↑p + a) r (2 * ↑p + a) r) i j * 1
    simp only [sum_range_one, one_mul, mul_one, fun b (f : ℕ → ℝ) => sum_image (s := univ) (f := f) (g := fun q : Fin M => 2*q+b) (fun x _ y _ h => by simp at h; omega)] at h
    --> h : ∀ (a b : ℕ), b < 2 → 0 ≤ … - ∑ x, m.Γ (2 * ↑p + a) (2 * ↑x + b) (2 * ↑p + a) (2 * ↑x + b)
    have a := h 0 0; have b := h 0 1; have c := h 1 0; have d := h 1 1
    --> a : 0 < 2 → 0 ≤ (↑(spinCount 12 6 0) - SpinOrbitals.δ ((2 * ↑p + 0) % 2) 0) * m.γ (2 * ↑p + 0) (2 * ↑p + 0) - ∑ x, m.Γ (2 * ↑p + 0) (2 * ↑x + 0) (2 * ↑p + 0) (2 * ↑x + 0)
    --> b : 1 < 2 → 0 ≤ (↑(spinCount 12 6 1) - SpinOrbitals.δ ((2 * ↑p + 0) % 2) 1) * m.γ (2 * ↑p + 0) (2 * ↑p + 0) - ∑ x, m.Γ (2 * ↑p + 0) (2 * ↑x + 1) (2 * ↑p + 0) (2 * ↑x + 1)
    --> c : 0 < 2 → 0 ≤ (↑(spinCount 12 6 0) - SpinOrbitals.δ ((2 * ↑p + 1) % 2) 0) * m.γ (2 * ↑p + 1) (2 * ↑p + 1) - ∑ x, m.Γ (2 * ↑p + 1) (2 * ↑x + 0) (2 * ↑p + 1) (2 * ↑x + 0)
    --> d : 1 < 2 → 0 ≤ (↑(spinCount 12 6 1) - SpinOrbitals.δ ((2 * ↑p + 1) % 2) 1) * m.γ (2 * ↑p + 1) (2 * ↑p + 1) - ∑ x, m.Γ (2 * ↑p + 1) (2 * ↑x + 1) (2 * ↑p + 1) (2 * ↑x + 1)
    simp [spinCount, SpinOrbitals.δ, sum_add_distrib] at a b c d ⊢; linarith
  --> p q r s : Fin M
  --> ⊢ … = m.Γ (2 * ↑q + 0) (2 * ↑p + 0) (2 * ↑s + 0) (2 * ↑r + 0) + m.Γ (2 * ↑q + 0) (2 * ↑p + 1) (2 * ↑s + 0) (2 * ↑r + 1) + (m.Γ (2 * ↑q + 1) (2 * ↑p + 0) (2 * ↑s + 1) (2 * ↑r + 0) + m.Γ (2 * ↑q + 1) (2 * ↑p + 1) (2 * ↑s + 1) (2 * ↑r + 1))
  · have h p q r s : m.Γ p q r s = m.Γ q p s r := by rw [m.Γ_swap_left, m.Γ_swap_right, neg_neg]
    simp only [h (2*p+_)]; /-> ⊢ … + … + (m.Γ (2 * ↑q + 0) (2 * ↑p + 1) (2 * ↑s + 0) (2 * ↑r + 1) + …) = m.Γ (2 * ↑q + 0) (2 * ↑p + 0) (2 * ↑s + 0) (2 * ↑r + 0) + m.Γ (2 * ↑q + 0) (2 * ↑p + 1) (2 * ↑s + 0) (2 * ↑r + 1) + (m.Γ (2 * ↑q + 1) (2 * ↑p + 0) (2 * ↑s + 1) (2 * ↑r + 0) + m.Γ (2 * ↑q + 1) (2 * ↑p + 1) (2 * ↑s + 1) (2 * ↑r + 1)) -/ ring
  --> ⊢ ∑ p, (m.γ (2 * ↑p + 0) (2 * ↑p + 0) + m.γ (2 * ↑p + 1) (2 * ↑p + 1)) ≤ 12
  · have h b (hb : b<2) := m.trace_le b (I := univ.image fun q : Fin M => 2*q+b) (by simp; /-> b : ℕ;  hb : b < 2  ⊢ ∀ (a : Fin M), b ≤ 1 -/ omega)
    --> h : ∀ b < 2, ∑ r ∈ image (fun q => 2 * ↑q + b) univ, m.γ r r ≤ ↑(spinCount 12 6 b)
    simp only [fun b (f : ℕ → ℝ) => sum_image (s := univ) (f := f) (g := fun q : Fin M => 2*q+b) (fun x _ y _ h => by simp at h; omega)] at h
    --> h : ∀ b < 2, ∑ x, m.γ (2 * ↑x + b) (2 * ↑x + b) ≤ ↑(spinCount 12 6 b)
    have a := h 0; have b := h 1
    --> a : 0 < 2 → ∑ x, m.γ (2 * ↑x + 0) (2 * ↑x + 0) ≤ ↑(spinCount 12 6 0)
    --> b : 1 < 2 → ∑ x, m.γ (2 * ↑x + 1) (2 * ↑x + 1) ≤ ↑(spinCount 12 6 1)
    simp [spinCount, sum_add_distrib] at a b ⊢; /-> a : ∑ x, m.γ (2 * ↑x) (2 * ↑x) ≤ 6;  b : ∑ x, m.γ (2 * ↑x + 1) (2 * ↑x + 1) ≤ 6  ⊢ ∑ x, m.γ (2 * ↑x) (2 * ↑x) + ∑ x, m.γ (2 * ↑x + 1) (2 * ↑x + 1) ≤ 12 -/ linarith

def rd1 (ψ : Config 12 → ℝ) (f g : Space → ℝ) := ∑ s ∈ range 2, spinRdm₁ 6 ψ s f g
def rd2 (ψ : Config 12 → ℝ) (f : ι → Space → ℝ) : T4 ι := fun p q r s => ∑ a ∈ range 2, ∑ b ∈ range 2, spinRdm₂ 6 ψ a b (f p) (f q) (f r) (f s)
lemma sum2 (M) (F : ℕ → ℝ) : ∑ p ∈ range (2*M), F p = ∑ p ∈ range M, (F (2*p) + F (2*p+1)) := by
  induction M with
  | zero => simp
  | succ n h => simp [mul_add, sum_range_succ, h, add_assoc]
lemma rep_state {ψ : Config 12 → ℝ} (hψ : Test ψ) (hP : Pauli 6 ψ) (h1 : ∫ x, ψ x^2 = 1) {M} {f : ℕ → Space → ℝ} (hf : ∀ p<M, Rapid (f p))
    (hG : Numerics.psd M fun p q => (if p=q then 1 else 0) - ∫ y, f p y*f q y) :
    Rep (fun p q : Fin M => rd1 ψ (f p) (f q)) (rd2 ψ fun p => f p) := by
  obtain ⟨m, a, b⟩ := exists_spinOrbitals (n := 2*M) (· % 2) (f := fun p => f (p/2)) (by norm_num) hP hψ.rapid h1 (fun p h => hf _ (by omega)) (fun x => by
    --> x : ℕ → ℝ
    refine (add_nonneg (hG fun p => x (2*p)) (hG fun p => x (2*p+1))).trans_eq ?_
    --> ⊢ ∑ i ∈ range M, ∑ j ∈ range M, x (2 * i) * (fun p q => (if p = q then 1 else 0) - ∫ (y : Space), f p y * f q y) i j * x (2 * j) + ∑ i ∈ range M, ∑ j ∈ range M, x (2 * i + 1) * (fun p q => (if p = q then 1 else 0) - ∫ (y : Space), f p y * f q y) i j * x (2 * j + 1) = …
    simp only [sum2, ← sum_add_distrib]
    refine sum_congr rfl fun p _ => sum_congr rfl fun q _ => ?_
    --> p : ℕ;  x✝¹ : p ∈ range M;  q : ℕ;  x✝ : q ∈ range M  ⊢ (long)
    simp [SpinOrbitals.δ, show 2*p ≠ 2*q+1 by omega, show 2*p+1 ≠ 2*q by omega, Nat.mul_add_div])
  --> m : SpinOrbitals (fun x => x % 2) (spinCount 12 6)
  --> a : ∀ p < 2 * M, ∀ q < 2 * M, p % 2 = q % 2 → m.γ p q = spinRdm₁ 6 ψ (p % 2) (f (p / 2)) (f (q / 2))
  --> b : ∀ p < 2 * M, ∀ q < 2 * M, ∀ r < 2 * M, ∀ s < 2 * M, p % 2 = r % 2 → q % 2 = s % 2 → m.Γ p q r s = spinRdm₂ 6 ψ (p % 2) (q % 2) (f (p / 2)) (f (q / 2)) (f (r / 2)) (f (s / 2))
  convert rep_modes M m using 1
  --> ⊢ (fun p q => rd1 ψ (f ↑p) (f ↑q)) = fun p q => ∑ s ∈ range 2, m.γ (2 * ↑p + s) (2 * ↑q + s)
  · ext p q; refine sum_congr rfl fun s hs => ?_
    --> p q : Fin M;  s : ℕ;  hs : s ∈ range 2
    --> ⊢ spinRdm₁ 6 ψ s (f ↑p) (f ↑q) = m.γ (2 * ↑p + s) (2 * ↑q + s)
    rw [mem_range] at hs; rw [a _ (by omega) _ (by omega) (by omega)]; /-> hs : s < 2  ⊢ spinRdm₁ 6 ψ s (f ↑p) (f ↑q) = spinRdm₁ 6 ψ ((2 * ↑p + s) % 2) (f ((2 * ↑p + s) / 2)) (f ((2 * ↑q + s) / 2)) -/ congr <;> omega
  --> ⊢ (rd2 ψ fun p => f ↑p) = fun p q r s => ∑ a ∈ range 2, ∑ b ∈ range 2, m.Γ (2 * ↑p + a) (2 * ↑q + b) (2 * ↑r + a) (2 * ↑s + b)
  · ext p q r s; refine sum_congr rfl fun u hu => sum_congr rfl fun v hv => ?_
    --> p q r s : Fin M;  u : ℕ;  hu : u ∈ range 2;  v : ℕ;  hv : v ∈ range 2
    --> ⊢ spinRdm₂ 6 ψ u v ((fun p => f ↑p) p) ((fun p => f ↑p) q) ((fun p => f ↑p) r) ((fun p => f ↑p) s) = m.Γ (2 * ↑p + u) (2 * ↑q + v) (2 * ↑r + u) (2 * ↑s + v)
    rw [mem_range] at hu hv; rw [b _ (by omega) _ (by omega) _ (by omega) _ (by omega) (by omega) (by omega)]; /-> hu : u < 2;  hv : v < 2  ⊢ … = spinRdm₂ 6 ψ ((2 * ↑p + u) % 2) ((2 * ↑q + v) % 2) (f ((2 * ↑p + u) / 2)) (f ((2 * ↑q + v) / 2)) (f ((2 * ↑r + u) / 2)) (f ((2 * ↑s + v) / 2)) -/ congr 1 <;> first | omega | (apply congrArg f; omega)

lemma Rep.equiv {κ : Type} [Fintype κ] [DecidableEq κ] {g : ι → ι → ℝ} {D} (h : Rep g D) (e : κ ≃ ι) :
    Rep (fun p q => g (e p) (e q)) fun p q r s => D (e p) (e q) (e r) (e s) :=
  ⟨pk_congr (h.G.comp (Option.map (Prod.map e e))) (by rintro (_|x) (_|y) <;> simp [GG, dl]), pk_congr (h.T.comp (Prod.map e e)) (by simp [dl]),
    pk_congr (h.Q.comp (Prod.map e e)) (by simp [dl]), pk_congr (h.H.comp e) (by simp [dl]), fun p => (e.sum_comp _).trans_le (h.C (e p)), fun _ _ _ _ => h.S .., (e.sum_comp _).trans_le h.N⟩
lemma flat {V : Type} [Zero V] (f : ι → V) : ∃ (e : ι ≃ Fin (Fintype.card ι)) (F : ℕ → V), ∀ p, F (e p) = f p :=
  ⟨Fintype.equivFin ι, fun i => if h : i<_ then f ((Fintype.equivFin ι).symm ⟨i,h⟩) else 0, by simp⟩
lemma int_sq {X : Type} [MeasureSpace X] (f : ι → X → ℝ) (w : X → ℝ) (c : ι → ℝ) (h : ∀ p q, Integrable fun y => w y*(f p y*f q y)) :
    ∫ y, w y*(∑ p, c p*f p y)^2 = ∑ p, ∑ q, c p*(∫ y, w y*(f p y*f q y))*c q := by
  have := integral_sum_mul_sum (μ := volume) (u := fun p y => w y*f p y) (w := f) univ univ c c (fun p _ q _ => by simpa only [mul_assoc] using h p q)
  --> this : ∫ (x : X), (∑ i, c i * (w x * f i x)) * ∑ j, c j * f j x = ∑ i, ∑ j, (c i * ∫ (x : X), w x * f i x * f j x) * c j
  simpa only [mul_left_comm _ (w _), ← mul_sum, mul_assoc (w _), sq] using this
lemma rep_state' {ψ : Config 12 → ℝ} (hψ : Test ψ) (hP : Pauli 6 ψ) (h1 : ∫ x, ψ x^2 = 1) {f : ι → Space → ℝ} (hf : ∀ p, Rapid (f p))
    (hG : ∀ c : ι → ℝ, ∫ y, (∑ p, c p*f p y)^2 ≤ ∑ p, c p^2) : Rep (fun p q => rd1 ψ (f p) (f q)) (rd2 ψ f) := by
  obtain ⟨e, F, h⟩ := flat f
  --> e : ι ≃ Fin (Fintype.card ι);  F : ℕ → Space → ℝ;  h : ∀ (p : ι), F ↑(e p) = f p
  have := (rep_state hψ hP h1 (f := F) (fun p hp => by simpa [← h] using hf (e.symm ⟨p,hp⟩)) (fun x => by
    --> x : ℕ → ℝ
    have a := int_sq f (fun _ => 1) (fun p => x (e p)) (by intros; /-> p✝ q✝ : ι  ⊢ Integrable (fun y => 1 * (f p✝ y * f q✝ y)) volume -/ fun_prop)
    --> a : ∫ (y : Space), 1 * (∑ p, x ↑(e p) * f p y) ^ 2 = ∑ p, ∑ q, (x ↑(e p) * ∫ (y : Space), 1 * (f p y * f q y)) * x ↑(e q)
    simp only [one_mul] at a
    --> a : ∫ (y : Space), (∑ p, x ↑(e p) * f p y) ^ 2 = ∑ x_1, ∑ x_2, (x ↑(e x_1) * ∫ (y : Space), f x_1 y * f x_2 y) * x ↑(e x_2)
    simpa [sum_range, ← e.sum_comp, h, Fin.val_inj, mul_sub, sub_mul, sq] using a.symm.trans_le (hG _))).equiv e
  --> this : Rep (fun p q => rd1 ψ (F ↑(e p)) (F ↑(e q))) fun p q r s => rd2 ψ (fun p => F ↑p) (e p) (e q) (e r) (e s)
  unfold rd2 at *; /-> this : Rep … fun p q r s => ∑ a ∈ range 2, ∑ b ∈ range 2, spinRdm₂ 6 ψ a b ((fun p => F ↑p) (e p)) ((fun p => F ↑p) (e q)) ((fun p => F ↑p) (e r)) ((fun p => F ↑p) (e s))  ⊢ Rep (fun p q => rd1 ψ (f p) (f q)) fun p q r s => ∑ a ∈ range 2, ∑ b ∈ range 2, spinRdm₂ 6 ψ a b (f p) (f q) (f r) (f s) -/ simpa only [h] using this
def d4 (A D : T4 ι) : ℝ := ∑ x : ι×ι×ι×ι, A x.1 x.2.1 x.2.2.1 x.2.2.2 * D x.1 x.2.1 x.2.2.1 x.2.2.2
lemma Rep.sos {g : ι → ι → ℝ} {D} (h : Rep g D) {G : Option (ι×ι) → Option (ι×ι) → ℝ} {T Q : ι×ι → ι×ι → ℝ} {H : ι → ι → ℝ} {C : ι → ℝ}
    (hG : PosKernel G) (hT : PosKernel T) (hQ : PosKernel Q) (hH : PosKernel H) (hC : ∀ p, 0 ≤ C p) :
    0 ≤ d4 (fun p q r s => G (some (p,r)) (some (s,q)) - 2*T (p,s) (r,q) - T (p,r) (s,q) + Q (p,q) (r,s) - if p=r ∧ q=s then C p else 0) D +
      ∑ p, ∑ r, ((∑ q, (G (some (p,q)) (some (r,q)) + 3*T (p,q) (r,q) - 2*Q (q,p) (q,r) - 2*Q (p,q) (r,q) + Q (q,p) (r,q) + Q (p,q) (q,r))) + 2*G (some (p,r)) none - H p r + if p=r then 11*C p else 0) * g p r +
      (G none none + ∑ p, (2*H p p + ∑ q, (4*Q (p,q) (p,q) - 2*Q (p,q) (q,p)))) := by
  have a := pk_tr hG h.G; have b := pk_tr hT h.T; have c := pk_tr hQ h.Q; have d := pk_tr hH h.H
  --> a : 0 ≤ ∑ x, ∑ y, G x y * GG g D x y
  --> b : 0 ≤ ∑ x, ∑ y, T x y * (3 * dl x.2 y.2 * g x.1 y.1 - 2 * D x.1 y.2 y.1 x.2 - D x.1 y.2 x.2 y.1)
  --> c : 0 ≤ ∑ x, ∑ y, Q x y * (4 * dl x.1 y.1 * dl x.2 y.2 - 2 * dl x.1 y.2 * dl x.2 y.1 - 2 * dl x.1 y.1 * g x.2 y.2 - 2 * dl x.2 y.2 * g x.1 y.1 + dl x.1 y.2 * g x.2 y.1 + dl x.2 y.1 * g x.1 y.2 + D x.1 x.2 y.1 y.2)
  --> d : 0 ≤ ∑ x, ∑ y, H x y * (2 * dl x y - g x y)
  have e := sum_le_sum (s := univ) fun p _ => mul_le_mul_of_nonneg_left (h.C p) (hC p)
  --> e : ∑ i, C i * ∑ q, D i q i q ≤ ∑ i, C i * (11 * g i i)
  have p1 (Y : ι×ι → ι×ι → ℝ) : ∑ x, ∑ y, Y x y*D x.1 y.2 x.2 y.1 = d4 (fun p q r s => Y (p,r) (s,q)) D := by
    rw [← Fintype.sum_prod_type']; /-> ⊢ ∑ x, Y x.1 x.2 * D x.1.1 x.2.2 x.1.2 x.2.1 = d4 (fun p q r s => Y (p, r) (s, q)) D -/ exact Fintype.sum_equiv ⟨fun x => (x.1.1,x.2.2,x.1.2,x.2.1), fun x => ((x.1,x.2.2.1),(x.2.2.2,x.2.1)), fun _ => rfl, fun _ => rfl⟩ _ _ fun _ => rfl
  have p2 (Y : ι×ι → ι×ι → ℝ) : ∑ x, ∑ y, Y x y*D x.1 y.2 y.1 x.2 = d4 (fun p q r s => Y (p,s) (r,q)) D := by
    rw [← Fintype.sum_prod_type']; /-> ⊢ ∑ x, Y x.1 x.2 * D x.1.1 x.2.2 x.2.1 x.1.2 = d4 (fun p q r s => Y (p, s) (r, q)) D -/ exact Fintype.sum_equiv ⟨fun x => (x.1.1,x.2.2,x.2.1,x.1.2), fun x => ((x.1,x.2.2.2),(x.2.2.1,x.2.1)), fun _ => rfl, fun _ => rfl⟩ _ _ fun _ => rfl
  have m (x y : ℝ) (n : ℕ) [n.AtLeastTwo] : x*(ofNat(n)*y) = ofNat(n)*(x*y) := by ring
  have t1 (F : ι → ι → ι → ℝ) : ∑ p, ∑ r, ∑ q, F p q r*g p r = ∑ p, ∑ q, ∑ r, F p q r*g p r := sum_congr rfl fun _ _ => sum_comm
  have q1 := sum_comm (s := univ) (t := univ) (f := fun p q => ∑ r, Q (q,p) (q,r)*g p r)
  --> q1 : ∑ x, ∑ y, ∑ r, Q (y, x) (y, r) * g x r = ∑ y, ∑ x, ∑ r, Q (y, x) (y, r) * g x r
  have q2 := sum_comm (s := univ) (t := univ) (f := fun p q => ∑ r, Q (q,p) (r,q)*g p r)
  --> q2 : ∑ x, ∑ y, ∑ r, Q (y, x) (r, y) * g x r = ∑ y, ∑ x, ∑ r, Q (y, x) (r, y) * g x r
  have ms (n : ℕ) [n.AtLeastTwo] {κ : Type} [Fintype κ] (f : κ → ℝ) : ∑ i, ofNat(n)*f i = ofNat(n)*∑ i, f i := (mul_sum ..).symm
  simp only [Fintype.sum_option, GG, hG.symm none (some _), mul_add, mul_sub, mul_assoc, m, sum_add_distrib, sum_sub_distrib, ms, p1, p2] at a b c d e
  --> a : 0 ≤ G none none * 1 + ∑ x, G (some x) none * g x.1 x.2 + (∑ x, G (some x) none * g x.1 x.2 + (∑ x, ∑ x_1, G (some x) (some x_1) * (dl x.2 x_1.2 * g x.1 x_1.1) + d4 (fun p q r s => G (some (p, r)) (some (s, q))) D))
  --> b : 0 ≤ 3 * ∑ i, ∑ i_1, T i i_1 * (dl i.2 i_1.2 * g i.1 i_1.1) - 2 * d4 (fun p q r s => T (p, s) (r, q)) D - d4 (fun p q r s => T (p, r) (s, q)) D
  --> c : 0 ≤ 4 * ∑ i, ∑ i_1, Q i i_1 * (dl i.1 i_1.1 * dl i.2 i_1.2) - 2 * ∑ i, ∑ i_1, Q i i_1 * (dl i.1 i_1.2 * dl i.2 i_1.1) - 2 * ∑ i, ∑ i_1, Q i i_1 * (dl i.1 i_1.1 * g i.2 i_1.2) - 2 * ∑ i, ∑ i_1, Q i i_1 * (dl i.2 i_1.2 * g i.1 i_1.1) + ∑ x, ∑ x_1, Q x x_1 * (dl x.1 x_1.2 * g x.2 x_1.1) + ∑ x, ∑ x_1, Q x x_1 * (dl x.2 x_1.1 * g x.1 x_1.2) + ∑ x, ∑ x_1, Q x x_1 * D x.1 x.2 x_1.1 x_1.2
  --> d : 0 ≤ 2 * ∑ i, ∑ i_1, H i i_1 * dl i i_1 - ∑ x, ∑ x_1, H x x_1 * g x x_1
  --> e : ∑ i, C i * ∑ q, D i q i q ≤ 11 * ∑ i, C i * g i i
  simp only [d4, dl, Fintype.sum_prod_type, add_mul, sub_mul, sum_mul, mul_assoc, sum_add_distrib, sum_sub_distrib, ms, t1, ite_and, ite_mul, mul_ite, zero_mul, mul_zero, one_mul, mul_one,
    sum_ite_irrel, sum_const_zero, sum_ite_eq, mem_univ, if_true, mul_sum _ _ (C _)] at a b c d e ⊢
  --> a : 0 ≤ G none none + ∑ x, ∑ x_1, G (some (x, x_1)) none * g x x_1 + (∑ x, ∑ x_1, G (some (x, x_1)) none * g x x_1 + (∑ x, ∑ x_1, ∑ x_2, G (some (x, x_1)) (some (x_2, x_1)) * g x x_2 + ∑ x, ∑ x_1, ∑ x_2, ∑ x_3, G (some (x, x_2)) (some (x_3, x_1)) * D x x_1 x_2 x_3))
  --> b : 0 ≤ 3 * ∑ x, ∑ x_1, ∑ x_2, T (x, x_1) (x_2, x_1) * g x x_2 - 2 * ∑ x, ∑ x_1, ∑ x_2, ∑ x_3, T (x, x_3) (x_2, x_1) * D x x_1 x_2 x_3 - ∑ x, ∑ x_1, ∑ x_2, ∑ x_3, T (x, x_2) (x_3, x_1) * D x x_1 x_2 x_3
  --> c : 0 ≤ 4 * ∑ x, ∑ x_1, Q (x, x_1) (x, x_1) - 2 * ∑ x, ∑ x_1, Q (x, x_1) (x_1, x) - 2 * ∑ x, ∑ x_1, ∑ x_2, Q (x, x_1) (x, x_2) * g x_1 x_2 - 2 * ∑ x, ∑ x_1, ∑ x_2, Q (x, x_1) (x_2, x_1) * g x x_2 + ∑ x, ∑ x_1, ∑ x_2, Q (x, x_1) (x_2, x) * g x_1 x_2 + ∑ x, ∑ x_1, ∑ x_2, Q (x, x_1) (x_1, x_2) * g x x_2 + ∑ x, ∑ x_1, ∑ x_2, ∑ x_3, Q (x, x_1) (x_2, x_3) * D x x_1 x_2 x_3
  --> d : 0 ≤ 2 * ∑ x, H x x - ∑ x, ∑ x_1, H x x_1 * g x x_1
  --> e : ∑ x, ∑ i, C x * D x i x i ≤ 11 * ∑ i, C i * g i i  ⊢ (long)
  linarith
def Zs (b : ι → ι) (Z : T4 ι) : T4 ι := fun p q r s => (Z p q r s + Z q p s r + Z (b p) (b q) (b r) (b s) + Z (b q) (b p) (b s) (b r))/2
lemma d4_Zs {b : ι → ι} (hb : Function.Involutive b) (Z D : T4 ι) (h : ∀ p q r s, D p q r s = D q p s r) (g : ∀ p q r s, D p q r s = D (b p) (b q) (b r) (b s)) :
    d4 (Zs b Z) D = 2*d4 Z D := by
  have e : ∀ p, b (b p) = p := hb
  have a (Z : T4 ι) : d4 (fun p q r s => Z q p s r) D = d4 Z D := Fintype.sum_bijective (fun x => (x.2.1,x.1,x.2.2.2,x.2.2.1)) (Function.Involutive.bijective fun _ => rfl) _ _ fun x => by rw [h]
  have c : d4 (fun p q r s => Z (b p) (b q) (b r) (b s)) D = d4 Z D := Fintype.sum_bijective (fun x => (b x.1,b x.2.1,b x.2.2.1,b x.2.2.2)) (Function.Involutive.bijective fun _ => by simp [e]) _ _ fun x => by rw [g]
  have a1 := a Z; have a2 := a fun p q r s => Z (b p) (b q) (b r) (b s)
  --> a1 : d4 (fun p q r s => Z q p s r) D = d4 Z D
  --> a2 : d4 (fun p q r s => Z (b q) (b p) (b s) (b r)) D = d4 (fun p q r s => Z (b p) (b q) (b r) (b s)) D
  simp only [d4, Zs, div_mul_eq_mul_div, ← sum_div, add_mul, sum_add_distrib] at *; linarith

def ov2 (f : ι → Space → ℝ) (u : Config 2 → ℝ) (p q : ι) := ∫ y : Config 2, f p (y 0)*f q (y 1)*u y
lemma lift_pair {ψ : Config 12 → ℝ} (hψ : Test ψ) (hP : Pauli 6 ψ) {f : ι → Space → ℝ} (hf : ∀ p, Rapid (f p)) (b : ι → ι) (Z : T4 ι) {w : Config 2 → ℝ} (hw : Weight w)
    (h : ∀ u, Test u → d4 Z (Hd b fun p q r s => ov2 f u p q*ov2 f u r s) ≤ ∫ y, w y*u y^2) :
    d4 Z (Hd b (rd2 ψ f)) ≤ ∑ i, ∑ j ∈ Iio i, ((∫ x, w ![x i,x j]*ψ x^2) + ∫ x, w ![x j,x i]*ψ x^2) := by
  let L : ((ι×ι)×(ι×ι) → ℝ) →ₗ[ℝ] ℝ := ⟨⟨fun D => d4 Z (Hd b fun p q r s => D ((p,q),(r,s))), fun _ _ => by
    --> x✝¹ x✝ : (ι × ι) × ι × ι → ℝ
    --> ⊢ d4 Z (Hd b fun p q r s => (x✝¹ + x✝) ((p, q), r, s)) = d4 Z (Hd b fun p q r s => x✝¹ ((p, q), r, s)) + d4 Z (Hd b fun p q r s => x✝ ((p, q), r, s))
    simp only [d4, ← sum_add_distrib, Hd, Pi.add_apply]; exact sum_congr rfl fun _ _ => by ring⟩, fun _ _ => by
    --> x✝¹ : ℝ;  x✝ : (ι × ι) × ι × ι → ℝ
    --> ⊢ { toFun := fun D => d4 Z (Hd b fun p q r s => D ((p, q), r, s)), map_add' := ⋯ }.toFun (x✝¹ • x✝) = (RingHom.id ℝ) x✝¹ • { toFun := fun D => d4 Z (Hd b fun p q r s => D ((p, q), r, s)), map_add' := ⋯ }.toFun x✝
    simp only [d4, Hd, Pi.smul_apply, smul_eq_mul, mul_sum, RingHom.id_apply]; exact sum_congr rfl fun _ _ => by ring⟩
  obtain ⟨M, e⟩ : ∃ M : ι×ι → ι×ι → ℝ, ∀ D, d4 Z (Hd b D) = ∑ x, ∑ y, M x y*D x.1 x.2 y.1 y.2 :=
    ⟨fun x y => L fun j => if (x,y)=j then 1 else 0, fun D => (L.pi_apply_eq_sum_univ fun x => D x.1.1 x.1.2 x.2.1 x.2.2).trans (by
      --> D : T4 ι
      --> ⊢ (∑ i, D i.1.1 i.1.2 i.2.1 i.2.2 • L fun j => if i = j then 1 else 0) = ∑ x, ∑ y, (fun x y => L fun j => if (x, y) = j then 1 else 0) x y * D x.1 x.2 y.1 y.2
      rw [Fintype.sum_prod_type]; /-> ⊢ (∑ x, ∑ y, D (x, y).1.1 (x, y).1.2 (x, y).2.1 (x, y).2.2 • …) = ∑ x, ∑ y, (fun x y => L fun j => if (x, y) = j then 1 else 0) x y * D x.1 x.2 y.1 y.2 -/ exact sum_congr rfl fun _ _ => sum_congr rfl fun _ _ => mul_comm ..)⟩
  rw [sum_pairs_by_spin 6 fun i j => ∫ x, w ![x i,x j]*ψ x^2, e]
  --> ⊢ ∑ x, ∑ y, M x y * rd2 ψ f x.1 x.2 y.1 y.2 ≤ ∑ s ∈ range 2, ∑ t ∈ range 2, ∑ i with spin 6 i = s, ∑ j with spin 6 j = t ∧ j ≠ i, ∫ (x : Config 12), w ![x i, x j] * ψ x ^ 2
  refine le_trans ?_ (sum_le_sum fun s _ => sum_le_sum fun t _ => lift_pairs (I := univ) (M := M) (f := fun x => f x.1) (g := fun x => f x.2) s t hP hψ hw (fun _ _ => ⟨hf _, hf _⟩) fun u hu _ => (e _).symm.trans_le (h u hu))
  --> ⊢ … ≤ ∑ i ∈ range 2, ∑ i_1 ∈ range 2, ∑ a, ∑ b, M a b * spinRdm₂ 6 ψ i i_1 (f a.1) (f a.2) (f b.1) (f b.2)
  simp [rd2, sum_range_succ, mul_add, sum_add_distrib]

def Dom (n : ℕ) (U Z : ℕ → ℕ → ℝ) : Prop := ∀ b : ℕ → ℝ, ∃ c : ℕ → ℝ, quad n Z b + quad n U c ≤ 2*∑ i ∈ range n, c i*b i
lemma dom_of {n U Z} {e : ℝ} (he : 0<e) (h : Numerics.psd n fun i j => U i j - ∑ k ∈ range n, ∑ l ∈ range n, U i k*Z k l*U j l - if i=j then e else 0) : Dom n U Z := by
  have q (c : ℕ → ℝ) : quad n U c = ∑ i ∈ range n, c i*∑ a ∈ range n, c a*U a i := by
    rw [quad, sum_comm]; simp only [mul_sum]; /-> ⊢ ∑ y ∈ range n, ∑ x ∈ range n, c x * U x y * c y = ∑ x ∈ range n, ∑ i ∈ range n, c x * (c i * U i x) -/ exact sum_congr rfl fun _ _ => sum_congr rfl fun _ _ => by ring
  have k (c b : ℕ → ℝ) (hb : ∀ i<n, ∑ a ∈ range n, c a*U a i = b i) : quad n Z b + e*∑ i ∈ range n, c i^2 ≤ quad n U c ∧ quad n U c = ∑ i ∈ range n, c i*b i := by
    have : quad n Z b = quad n Z fun i => ∑ a ∈ range n, c a*U a i := sum_congr rfl fun i hi => sum_congr rfl fun j hj => by simp only [hb i (mem_range.1 hi), hb j (mem_range.1 hj)]
    rw [this, quad_conj]
    --> ⊢ ∑ a ∈ range n, ∑ b ∈ range n, (c a * ∑ i ∈ range n, ∑ j ∈ range n, U a i * Z i j * U b j) * c b + e * ∑ i ∈ range n, c i ^ 2 ≤ quad n U c ∧ …
    have h : 0 ≤ quad n _ c := h c
    --> h : 0 ≤ quad n (fun i j => U i j - ∑ k ∈ range n, ∑ l ∈ range n, U i k * Z k l * U j l - if i = j then e else 0) c
    rw [quad_sub, quad_sub, quad_diagonal, ← mul_sum] at h
    --> h : 0 ≤ quad n U c - quad n (fun i j => …) c - e * ∑ i ∈ range n, c i ^ 2
    exact ⟨by unfold quad at *; linarith, (q c).trans (sum_congr rfl fun i hi => by rw [hb i (mem_range.1 hi)])⟩
  let L := (Matrix.of fun i j : Fin n => U i j).vecMulLinear
  let x (c : Fin n → ℝ) (i : ℕ) : ℝ := if h : i<n then c ⟨i,h⟩ else 0
  have l c i (hi : i<n) : ∑ a ∈ range n, x c a*U a i = L c ⟨i,hi⟩ := by simp [sum_range, x, L, Matrix.vecMul, dotProduct]
  have s : Function.Surjective L := LinearMap.surjective_of_injective <| (injective_iff_map_eq_zero _).2 fun c hc => by
    --> c : Fin n → ℝ;  hc : L c = 0  ⊢ c = 0
    obtain ⟨a, b⟩ := k (x c) 0 fun i hi => by rw [l c i hi, hc]; /-> i : ℕ;  hi : i < n  ⊢ 0 ⟨i, hi⟩ = 0 i -/ rfl
    --> a : quad n Z 0 + e * ∑ i ∈ range n, x c i ^ 2 ≤ quad n U (x c)
    --> b : quad n U (x c) = ∑ i ∈ range n, x c i * 0 i
    rw [b] at a; simp [quad, sum_range, x] at a
    --> a : e * ∑ x, c x ^ 2 ≤ 0
    ext i; have := single_le_sum (f := fun i => c i^2) (fun i _ => sq_nonneg _) (mem_univ i)
    --> i : Fin n;  this : c i ^ 2 ≤ ∑ x, c x ^ 2  ⊢ c i = 0 i
    have : c i^2 ≤ 0 := by nlinarith
    simpa using this
  intro b; obtain ⟨c, hc⟩ := s fun i => b i
  --> b : ℕ → ℝ;  c : Fin n → ℝ;  hc : L c = fun i => b ↑i
  --> ⊢ ∃ c, quad n Z b + quad n U c ≤ 2 * ∑ i ∈ range n, c i * b i
  obtain ⟨a, b⟩ := k (x c) b fun i hi => by rw [l c i hi, hc]
  --> hc : L c = fun i => b✝ ↑i;  a : quad n Z b✝ + e * ∑ i ∈ range n, x c i ^ 2 ≤ quad n U (x c)
  --> b : quad n U (x c) = ∑ i ∈ range n, x c i * b✝ i
  --> ⊢ ∃ c, quad n Z b✝ + quad n U c ≤ 2 * ∑ i ∈ range n, c i * b✝ i
  exact ⟨x c, by have : 0 ≤ e*∑ i ∈ range n, x c i^2 := by positivity
                 --> ⊢ quad n Z b✝ + quad n U (x c) ≤ 2 * ∑ i ∈ range n, x c i * b✝ i
                 linarith⟩

lemma dom_blocks (lab : ι → ℕ) (K : ℕ) (hK : ∀ x, lab x<K) (sw : ι → ι) (hs : ∀ x, sw (sw x) = x) (hl : ∀ x, lab (sw x) = lab x) (U Z : ι → ι → ℝ)
    (zU : ∀ x y, lab x ≠ lab y → U x y = 0) (zZ : ∀ x y, lab x ≠ lab y → Z x y = 0)
    (sU : ∀ x y, U (sw x) y = U x (sw y)) (sZ : ∀ x y, Z (sw x) y = Z x (sw y))
    (h : ∀ k<K, ∃ (n : ℕ) (e : ℕ → ι) (w : ℕ → ℝ), (∀ i<n, lab (e i) = k) ∧ (∀ x, lab x = k → ∑ i ∈ range n, w i*(dl (e i) x+dl (sw (e i)) x) = 1) ∧
      ∀ s : ℝ, s=1 ∨ s= -1 → Dom n (fun i j => U (e i) (e j)+s*U (e i) (sw (e j))) fun i j => w i*w j*(Z (e i) (e j)+s*Z (e i) (sw (e j))))
    (b : ι → ℝ) : ∃ c : ι → ℝ, ∑ x, ∑ y, b x*Z x y*b y + ∑ x, ∑ y, c x*U x y*c y ≤ 2*∑ x, c x*b x := by
  have key : ∀ k<K, ∃ c : ι → ℝ, (∀ x, lab x ≠ k → c x = 0) ∧ ∑ x, (if lab x=k then 1 else 0)*∑ y, (if lab y=k then 1 else 0)*(b x*Z x y*b y) + ∑ x, c x*∑ y, c y*U x y ≤ 2*∑ x, c x*b x := by
    intro k hk
    --> k : ℕ;  hk : k < K
    obtain ⟨n, e, w, a, p, d⟩ := h k hk
    --> n : ℕ;  e : ℕ → ι;  w : ℕ → ℝ;  a : ∀ i < n, lab (e i) = k
    --> p : ∀ (x : ι), lab x = k → ∑ i ∈ range n, w i * (dl (e i) x + dl (sw (e i)) x) = 1
    --> d : ∀ (s : ℝ), s = 1 ∨ s = -1 → Dom n (fun i j => U (e i) (e j) + s * U (e i) (sw (e j))) fun i j => w i * w j * (Z (e i) (e j) + s * Z (e i) (sw (e j)))
    obtain ⟨c, hc⟩ := d 1 (.inl rfl) fun i => b (e i)+b (sw (e i))
    --> c : ℕ → ℝ
    --> hc : (quad n (fun i j => w i * w j * (Z (e i) (e j) + 1 * Z (e i) (sw (e j)))) fun i => b (e i) + b (sw (e i))) + quad n (fun i j => U (e i) (e j) + 1 * U (e i) (sw (e j))) c ≤ 2 * ∑ i ∈ range n, c i * (b (e i) + b (sw (e i)))
    obtain ⟨c', hc'⟩ := d (-1) (.inr rfl) fun i => b (e i)-b (sw (e i))
    --> c' : ℕ → ℝ
    --> hc' : (quad n (fun i j => w i * w j * (Z (e i) (e j) + -1 * Z (e i) (sw (e j)))) fun i => b (e i) - b (sw (e i))) + quad n (fun i j => U (e i) (e j) + -1 * U (e i) (sw (e j))) c' ≤ 2 * ∑ i ∈ range n, c' i * (b (e i) - b (sw (e i)))
    let v (s t : ℕ → ℝ) x := ∑ i ∈ range n, (s i*dl (e i) x+t i*dl (sw (e i)) x)
    have v0 s t x (hx : lab x ≠ k) : v s t x = 0 := sum_eq_zero fun i hi => by
      --> s t : ℕ → ℝ;  x : ι;  hx : lab x ≠ k;  i : ℕ;  hi : i ∈ range n
      --> ⊢ s i * dl (e i) x + t i * dl (sw (e i)) x = 0
      have := a i (mem_range.1 hi); rw [dl, dl, if_neg (by grind), if_neg (by grind)]; /-> this : lab (e i) = k  ⊢ s i * 0 + t i * 0 = 0 -/ simp
    have vs s t (F : ι → ℝ) : ∑ x, v s t x*F x = ∑ i ∈ range n, (s i*F (e i)+t i*F (sw (e i))) := by
      simp only [v, sum_mul]; rw [sum_comm]; /-> ⊢ ∑ y ∈ range n, ∑ x, (s y * dl (e y) x + t y * dl (sw (e y)) x) * F x = … -/ simp [add_mul, dl, sum_add_distrib]
    have vw x : (if lab x=k then 1 else 0) = v w w x := by
      split_ifs with h
      --> h : lab x = k  ⊢ 1 = v w w x
      · simp only [v, ← mul_add, p x h]
      --> h : ¬lab x = k  ⊢ 0 = v w w x
      · rw [v0 _ _ _ h]
    refine ⟨v (fun i => (c i+c' i)/2) fun i => (c i-c' i)/2, v0 _ _, ?_⟩
    --> ⊢ … + ∑ x, v (fun i => (c i + c' i) / 2) (fun i => (c i - c' i) / 2) x * ∑ y, v (fun i => (c i + c' i) / 2) (fun i => (c i - c' i) / 2) y * U x y ≤ 2 * ∑ x, v (fun i => (c i + c' i) / 2) (fun i => (c i - c' i) / 2) x * b x
    simp only [vw, vs, sU, sZ, hs]
    refine le_of_eq_of_le ?_ ((mul_le_mul_of_nonneg_left (add_le_add hc hc') (by norm_num : (0:ℝ) ≤ 1/2)).trans_eq ?_) <;> simp only [quad, mul_sum, ← sum_add_distrib]
    · exact sum_congr rfl fun _ _ => sum_congr rfl fun _ _ => by ring
    --> ⊢ ∑ i ∈ range n, 1 / 2 * (2 * (c i * (b (e i) + b (sw (e i)))) + 2 * (c' i * (b (e i) - b (sw (e i))))) = ∑ i ∈ range n, 2 * ((c i + c' i) / 2 * b (e i) + (c i - c' i) / 2 * b (sw (e i)))
    · exact sum_congr rfl fun _ _ => by ring
  choose! c c0 hc using key
  --> c : ℕ → ι → ℝ;  c0 : ∀ k < K, ∀ (x : ι), lab x ≠ k → c k x = 0
  --> hc : ∀ k < K, ∑ x, (if lab x = k then 1 else 0) * ∑ y, (if lab y = k then 1 else 0) * (b x * Z x y * b y) + ∑ x, c k x * ∑ y, c k y * U x y ≤ 2 * ∑ x, c k x * b x
  refine ⟨fun x => c (lab x) x, le_of_eq_of_le ?_ ((sum_le_sum fun k hk => hc k (mem_range.1 hk)).trans_eq ?_)⟩
  --> ⊢ ∑ x, ∑ y, b x * Z x y * b y + ∑ x, ∑ y, (fun x => c (lab x) x) x * U x y * (fun x => c (lab x) x) y = ∑ i ∈ range K, (∑ x, (if lab x = i then 1 else 0) * ∑ y, (if lab y = i then 1 else 0) * (b x * Z x y * b y) + ∑ x, c i x * ∑ y, c i y * U x y)
  · simp only [mul_sum, ← sum_add_distrib]; rw [sum_comm (s := range K)]
    --> ⊢ ∑ x, ∑ x_1, (b x * Z x x_1 * b x_1 + c (lab x) x * U x x_1 * c (lab x_1) x_1) = ∑ y, ∑ x ∈ range K, ∑ x_1, ((if lab y = x then 1 else 0) * ((if lab x_1 = x then 1 else 0) * (b y * Z y x_1 * b x_1)) + c x y * (c x x_1 * U y x_1))
    refine sum_congr rfl fun x _ => ?_
    --> x : ι;  x✝ : x ∈ univ
    --> ⊢ … = ∑ x_1 ∈ range K, ∑ x_2, ((if lab x = x_1 then 1 else 0) * ((if lab x_2 = x_1 then 1 else 0) * (b x * Z x x_2 * b x_2)) + c x_1 x * (c x_1 x_2 * U x x_2))
    rw [sum_eq_single_of_mem (lab x) (mem_range.2 (hK x)) fun k hk h => by simp [h.symm, c0 k (mem_range.1 hk) x h.symm]]
    --> ⊢ … = ∑ x_1, ((if lab x = lab x then 1 else 0) * ((if lab x_1 = lab x then 1 else 0) * (b x * Z x x_1 * b x_1)) + c (lab x) x * (c (lab x) x_1 * U x x_1))
    refine sum_congr rfl fun y _ => ?_
    --> y : ι;  x✝ : y ∈ univ
    --> ⊢ b x * Z x y * b y + c (lab x) x * U x y * c (lab y) y = (if lab x = lab x then 1 else 0) * ((if lab y = lab x then 1 else 0) * (b x * Z x y * b y)) + c (lab x) x * (c (lab x) y * U x y)
    by_cases h : lab x = lab y
    --> h : lab x = lab y
    · simp [h]; /-> ⊢ c (lab y) x * U x y * c (lab y) y = c (lab y) x * (c (lab y) y * U x y) -/ ring
    --> h : ¬lab x = lab y
    · simp [zU x y h, zZ x y h]
  --> ⊢ ∑ i ∈ range K, 2 * ∑ x, c i x * b x = 2 * ∑ x, (fun x => c (lab x) x) x * b x
  · rw [← mul_sum, sum_comm]; congr 1
    --> ⊢ ∑ y, ∑ x ∈ range K, c x y * b y = ∑ x, (fun x => c (lab x) x) x * b x
    exact sum_congr rfl fun x _ => sum_eq_single_of_mem (lab x) (mem_range.2 (hK x)) fun k hk h => by simp [c0 k (mem_range.1 hk) x h.symm]
end B
end
end

-- Module Ob
section
noncomputable section
namespace B
open QM Finset Numerics Real ComplexConjugate
def TS : Submodule ℝ (Space → ℝ) := ⟨⟨⟨{f | Trial f}, fun a b => Trial.add a b⟩, Trial.zero⟩, fun c _ h => Trial.const_mul h c⟩
@[fun_prop] lemma TS_trial (f : TS) : Trial f.1 := f.2
abbrev BF := TS →ₗ[ℝ] TS →ₗ[ℝ] ℝ
def mkF {Q : (Space → ℝ) → (Space → ℝ) → ℝ} (h : IsForm Trial Q) : BF :=
  have a (f g k : TS) : Q f (g+k).1 = Q f g+Q f k := by simpa using h.linear f f.2 1 g k g.2 k.2
  have s (c : ℝ) (f g : TS) : Q f (c•g).1 = c*Q f g := by
    have := a f 0 0; simp at this; /-> this : Q (↑f) 0 = 0 -/ simpa [this] using h.linear f f.2 c g 0 g.2 h.zero
  have y (f g : TS) := h.symm f g f.2 g.2
  .mk₂ ℝ (fun f g => Q f g) (fun f g k => by simp only [y _ k, a]) (fun c f g => by simp only [y _ g, s]; rfl) a s
def PF (l : ℕ) (z : ℝ) : BF := mkF (isForm_potential (W := fun x => GS l ‖x-cz z‖) (by fun_prop))
def TF : BF := mkF (isL2Form_form₁ (v := fun _ => 0) (by fun_prop)).toIsForm
lemma PF_eq (l z f g) : PF l z f g = ∫ x, GS l ‖x-cz z‖*(f.1 x*g.1 x) := rfl
lemma TF_eq (f g) : TF f g = form₁ (fun _ => 0) f.1 g.1 := rfl
lemma PF_comm (l z f g) : PF l z f g = PF l z g f := by simp only [PF_eq, mul_comm]
lemma TF_comm (f g) : TF f g = TF g f := by simp only [TF_eq, form₁, mul_comm]
def Hh (m : ℤ) : Space → ℝ := hr (1-Complex.I) m
@[fun_prop] lemma Hh_temp (m) : Tempered (Hh m) := hr_temp _ _
lemma hm_neg (m x) : hm (-m) x = conj (hm m x) := by simp [hm, mul_comm]
def ee (m n : ℤ) : ℕ := (m.natAbs+n.natAbs-(m+n).natAbs)/2
lemma hm_mul (m n x) : hm m x*hm n x = hm (m+n) x*(rr x^ee m n : ℝ) := by
  simp only [hm, Complex.ofReal_pow, ww_conj, mul_pow]
  --> ⊢ ww x ^ m.toNat * (starRingEnd ℂ) (ww x) ^ (-m).toNat * (ww x ^ n.toNat * (starRingEnd ℂ) (ww x) ^ (-n).toNat) = ww x ^ (m + n).toNat * (starRingEnd ℂ) (ww x) ^ (-(m + n)).toNat * (ww x ^ ee m n * (starRingEnd ℂ) (ww x) ^ ee m n)
  rw [mul_mul_mul_comm, mul_mul_mul_comm (_^(m+n).toNat)]; simp only [← pow_add, ee]; /-> ⊢ ww x ^ (m.toNat + n.toNat) * (starRingEnd ℂ) (ww x) ^ ((-m).toNat + (-n).toNat) = ww x ^ ((m + n).toNat + (m.natAbs + n.natAbs - (m + n).natAbs) / 2) * (starRingEnd ℂ) (ww x) ^ ((-(m + n)).toNat + (m.natAbs + n.natAbs - (m + n).natAbs) / 2) -/ congr 2 <;> omega
lemma Hh_mul (m n x) : Hh m x*Hh n x = hr 1 (m+ -n) x*rr x^ee m (-n) + hr (-Complex.I) (m+n) x*rr x^ee m n := by
  simp only [hr, ← Complex.re_mul_ofReal (_*hm (_+_) x), mul_assoc, ← hm_mul, hm_neg, Hh]; simp; /-> ⊢ ((hm m x).re + (hm m x).im) * ((hm n x).re + (hm n x).im) = (hm m x).re * (hm n x).re + (hm m x).im * (hm n x).im + ((hm m x).re * (hm n x).im + (hm m x).im * (hm n x).re) -/ ring
def mul (e : ℕ) (u v : Mo) : Mo := ⟨u.a+v.a, u.b+v.b, u.n+v.n+e, u.k+v.k⟩
lemma ev_mul (e u v x) : ev (mul e u v) x = rr x^e*(ev u x*ev v x) := by
  simp only [ev, mul, neg_add, add_mul, mul_add, exp_add]; ring
def bs (m : ℤ) (u : Mo) : TS := if h : 0<u.a then ⟨fun x => Hh m x*ev u x, (ev_trial h).tempered_mul (Hh_temp m)⟩ else 0
lemma bs_eq (m) {u : Mo} (h : 0<u.a) : (bs m u).1 = fun x => Hh m x*ev u x := by simp [bs, h]
def MLu (l : ℕ) (z : ℝ) (u : Mo) := ML l z u.a u.b u.n u.k
lemma PF_bs (l z m n) {u v : Mo} (hu : 0<u.a) (hv : 0<v.a) : PF l z (bs m u) (bs n v) = if m=n then MLu l z (mul m.natAbs u v) else 0 := by
  have k c d (w : Mo) (hw : 0<w.a) : ∫ x, GS l ‖x-cz z‖*(hr c d x*ev w x) = if d=0 then c.re*MLu l z w else 0 := by
    have P j : 0 < (⟨w.a+ga l j, w.b+ga l j*z, w.n, w.k⟩ : Mo).a := add_pos_of_pos_of_nonneg hw (ga_nn ..)
    trans ∫ x, ∑ j ∈ range (gn l), gc l j*exp (-ga l j*z^2)*(hr c d x*ev ⟨w.a+ga l j, w.b+ga l j*z, w.n, w.k⟩ x)
    --> ⊢ … = ∫ (x : Space), ∑ j ∈ range (gn l), gc l j * rexp (-ga l j * z ^ 2) * (hr c d x * ev { a := w.a + ga l j, b := w.b + ga l j * z, n := w.n, k := w.k } x)
    · congr 1; ext x; rw [GS, sum_mul]; refine sum_congr rfl fun j _ => ?_
      --> x : Space;  j : ℕ;  x✝ : j ∈ range (gn l)
      --> ⊢ gc l j * rexp (-ga l j * ‖x - cz z‖ ^ 2) * (hr c d x * ev w x) = …
      have : exp (-ga l j*‖x-cz z‖^2)*exp (-w.a*(rr x+x 2^2)+2*w.b*x 2) = exp (-ga l j*z^2)*exp (-(w.a+ga l j)*(rr x+x 2^2)+2*(w.b+ga l j*z)*x 2) := by
        simp [← exp_add, nsq, rr, cz]; /-> ⊢ -(ga l j * (x.ofLp 0 ^ 2 + x.ofLp 1 ^ 2 + (x.ofLp 2 - z) ^ 2)) + (-(w.a * (x.ofLp 0 ^ 2 + x.ofLp 1 ^ 2 + x.ofLp 2 ^ 2)) + 2 * w.b * x.ofLp 2) = -(ga l j * z ^ 2) + ((-ga l j + -w.a) * (x.ofLp 0 ^ 2 + x.ofLp 1 ^ 2 + x.ofLp 2 ^ 2) + 2 * (w.b + ga l j * z) * x.ofLp 2) -/ ring
      simp only [ev]; /-> ⊢ … * (hr c d x * (rr x ^ w.n * x.ofLp 2 ^ w.k * rexp (-w.a * (rr x + x.ofLp 2 ^ 2) + 2 * w.b * x.ofLp 2))) = gc l j * rexp (-ga l j * z ^ 2) * (hr c d x * (rr x ^ w.n * x.ofLp 2 ^ w.k * rexp (-(w.a + ga l j) * (rr x + x.ofLp 2 ^ 2) + 2 * (w.b + ga l j * z) * x.ofLp 2))) -/ linear_combination gc l j*hr c d x*rr x^w.n*x 2^w.k*this
    --> ⊢ ∫ (x : Space), ∑ j ∈ range (gn l), gc l j * rexp (-ga l j * z ^ 2) * (hr c d x * ev { a := w.a + ga l j, b := w.b + ga l j * z, n := w.n, k := w.k } x) = …
    rw [integral_finsetSum _ fun j _ => ((ev_trial (P j)).tempered_mul (hr_temp ..)).integrable.const_mul _]
    --> ⊢ ∑ i ∈ range (gn l), ∫ (a : Space), gc l i * rexp (-ga l i * z ^ 2) * (hr c d a * ev { a := w.a + ga l i, b := w.b + ga l i * z, n := w.n, k := w.k } a) = …
    simp only [integral_const_mul, base1 _ _ (P _)]; split_ifs
    --> h✝ : d = 0
    --> ⊢ ∑ x ∈ range (gn l), gc l x * rexp (-ga l x * z ^ 2) * (c.re * int1 (w.a + ga l x) (w.b + ga l x * z) w.n w.k) = c.re * MLu l z w
    · simp only [MLu, ML, mul_sum, mul_left_comm]
    --> h✝ : ¬d = 0  ⊢ ∑ x ∈ range (gn l), gc l x * rexp (-ga l x * z ^ 2) * 0 = 0
    · simp
  have P e : 0 < (mul e u v).a := add_pos hu hv
  have T e := ev_trial (P e)
  --> T : ∀ (e : ℕ), Trial (ev (mul e u v))
  trans ∫ x, (GS l ‖x-cz z‖*(hr 1 (m+ -n) x*ev (mul (ee m (-n)) u v) x) + GS l ‖x-cz z‖*(hr (-Complex.I) (m+n) x*ev (mul (ee m n) u v) x))
  --> ⊢ ((PF l z) (bs m u)) (bs n v) = ∫ (x : Space), GS l ‖x - cz z‖ * (hr 1 (m + -n) x * ev (mul (ee m (-n)) u v) x) + GS l ‖x - cz z‖ * (hr (-Complex.I) (m + n) x * ev (mul (ee m n) u v) x)
  · rw [PF_eq, bs_eq _ hu, bs_eq _ hv]; congr 1; ext x; simp only [ev_mul, mul_mul_mul_comm (Hh m x), Hh_mul]; /-> x : Space  ⊢ GS l ‖x - cz z‖ * ((hr 1 (m + -n) x * rr x ^ ee m (-n) + hr (-Complex.I) (m + n) x * rr x ^ ee m n) * (ev u x * ev v x)) = GS l ‖x - cz z‖ * (hr 1 (m + -n) x * (rr x ^ ee m (-n) * (ev u x * ev v x))) + GS l ‖x - cz z‖ * (hr (-Complex.I) (m + n) x * (rr x ^ ee m n * (ev u x * ev v x))) -/ ring
  --> ⊢ ∫ (x : Space), GS l ‖x - cz z‖ * (hr 1 (m + -n) x * ev (mul (ee m (-n)) u v) x) + GS l ‖x - cz z‖ * (hr (-Complex.I) (m + n) x * ev (mul (ee m n) u v) x) = …
  rw [integral_add (by fun_prop) (by fun_prop), k _ _ _ (P _), k _ _ _ (P _)]
  --> ⊢ ((if m + -n = 0 then Complex.re 1 * MLu l z (mul (ee m (-n)) u v) else 0) + if m + n = 0 then (-Complex.I).re * MLu l z (mul (ee m n) u v) else 0) = …
  by_cases h : m=n
  --> h : m = n
  · subst h; /-> ⊢ ((if m + -m = 0 then Complex.re 1 * MLu l z (mul (ee m (-m)) u v) else 0) + if m + m = 0 then (-Complex.I).re * MLu l z (mul (ee m m) u v) else 0) = if m = m then MLu l z (mul m.natAbs u v) else 0 -/ simp [show ee m (-m) = m.natAbs by unfold ee; /-> ⊢ (m.natAbs + (-m).natAbs - (m + -m).natAbs) / 2 = m.natAbs -/ omega]
  --> h : ¬m = n
  · simp [h, add_neg_eq_zero]
def shf (s : ℕ) (u : Mo) : Mo := ⟨u.a, u.b, shn s u.n, shk s u.k⟩
lemma TS_sum {ι} (s : Finset ι) (c : ι → ℝ) (f : ι → TS) (x) : (∑ i ∈ s, c i • f i).1 x = ∑ i ∈ s, c i*(f i).1 x := by simp
lemma TF_bs (F : Rad.Facts) (m) {u : Mo} (hu : 0<u.a) (f) : TF (bs m u) f = PF 15 0 (∑ s ∈ range 7, lc s m.natAbs u.a u.b u.n u.k • bs m (shf s u)) f := by
  have e (u : Mo) (h : 0<u.a) : (bs m u).1 = Ph u.a u.b (1-Complex.I) (u.n+m.toNat) (u.n+(-m).toNat) u.k := by
    rw [bs_eq _ h]; ext x; simp only [Hh, hr, Ph, ev]
    --> x : Space
    --> ⊢ ((1 - Complex.I) * hm m x).re * (rr x ^ u.n * x.ofLp 2 ^ u.k * rexp (-u.a * (rr x + x.ofLp 2 ^ 2) + 2 * u.b * x.ofLp 2)) = ((1 - Complex.I) * (ww x ^ (u.n + m.toNat) * (starRingEnd ℂ) (ww x) ^ (u.n + (-m).toNat))).re * (x.ofLp 2 ^ u.k * rexp (-u.a * (rr x + x.ofLp 2 ^ 2) + 2 * u.b * x.ofLp 2))
    rw [mul_assoc (rr x^_), ← mul_assoc, ← Complex.re_mul_ofReal]; congr 2; simp only [hm, Complex.ofReal_pow, ww_conj]; /-> ⊢ (1 - Complex.I) * (ww x ^ m.toNat * (starRingEnd ℂ) (ww x) ^ (-m).toNat) * (ww x * (starRingEnd ℂ) (ww x)) ^ u.n = (1 - Complex.I) * … -/ ring
  simp only [TF_eq, PF_eq, GS15 F, one_mul]
  --> ⊢ form₁ (fun x => 0) ↑(bs m u) ↑f = ∫ (x : Space), ↑… x * ↑f x
  refine green₁ [] (by fun_prop) (TS_trial _) f.2 (TS_trial _).weight (fun x _ => by rw [e u hu]; exact (Ph_smooth ..).contDiffAt) fun x _ => ?_
  --> x : Space;  x✝ : x ∉ []
  --> ⊢ -lap (↑(bs m u)) x / 2 + 0 * ↑(bs m u) x = ↑(∑ s ∈ range 7, lc s m.natAbs u.a u.b u.n u.k • bs m (shf s u)) x
  rw [TS_sum, e u hu, Ph_lap]; simp only [fun s => e (shf s u) hu]
  obtain ⟨a, b, n, k⟩ := u
  --> a b : ℝ;  n k : ℕ;  hu : 0 < { a := a, b := b, n := n, k := k }.a  ⊢ (long)
  obtain ⟨d, rfl | rfl⟩ := m.eq_nat_or_neg <;> cases n <;> simp [sum_range_succ, lc, shf, shn, shk, add_right_comm _ 1 d] <;> ring
def Ch (m : ℤ) : Submodule ℝ TS := .span ℝ (bs m '' {u | 0<u.a})
lemma bs_mem (m u) : bs m u ∈ Ch m := by
  by_cases h : 0<u.a
  --> h : 0 < u.a
  · exact Submodule.subset_span ⟨u, h, rfl⟩
  --> h : ¬0 < u.a
  · simp [bs, h]
def Orth (B : BF) := ∀ m n, m≠n → ∀ f ∈ Ch m, ∀ g ∈ Ch n, B f g = 0
lemma orth_of {B : BF} (h : ∀ m n, m≠n → ∀ u v : Mo, 0<u.a → 0<v.a → B (bs m u) (bs n v) = 0) : Orth B := fun m n e f hf g hg => by
  --> ⊢ (B f) g = 0
  induction hf, hg using Submodule.span_induction₂ with
  --> x y : ↥TS;  a : x ∈ bs m '' {u | 0 < u.a};  b : y ∈ bs n '' {u | 0 < u.a}  ⊢ (B x) y = 0
  | mem_mem x y a b => obtain ⟨u, hu, rfl⟩ := a; obtain ⟨v, hv, rfl⟩ := b; /-> u : Mo;  hu : u ∈ {u | 0 < u.a};  v : Mo;  hv : v ∈ {u | 0 < u.a}  ⊢ (B (bs m u)) (bs n v) = 0 -/ exact h m n e u v hu hv
  | _ => simp only [map_add, map_smul, map_zero, LinearMap.add_apply, LinearMap.smul_apply, LinearMap.zero_apply, smul_zero, add_zero, *]
lemma orth_PF (l z) : Orth (PF l z) := orth_of fun m n e u v a b => by rw [PF_bs _ _ _ _ a b, if_neg e]
lemma orth_TF (F : Rad.Facts) : Orth TF := orth_of fun m n e u v a b => by
  --> ⊢ (TF (bs m u)) (bs n v) = 0
  rw [TF_bs F m a]; /-> ⊢ ((PF 15 0) (∑ s ∈ range 7, lc s m.natAbs u.a u.b u.n u.k • bs m (shf s u))) (bs n v) = 0 -/ exact orth_PF _ _ m n e _ (sum_mem fun _ _ => Submodule.smul_mem _ _ (bs_mem _ _)) _ (bs_mem _ _)
def mz (c : ℕ) : ℤ := c-3
lemma Orth.one {B} (h : Orth B) {c : Fin 7} {f} {g : Fin 7 → TS} (hf : f ∈ Ch (mz c)) (hg : ∀ c : Fin 7, g c ∈ Ch (mz c)) : B f (∑ c, g c) = B f (g c) := by
  rw [map_sum]; /-> ⊢ ∑ x, (B f) (g x) = (B f) (g c) -/ exact Fintype.sum_eq_single c fun d e => h (mz c) (mz d) (by unfold mz; omega) _ hf _ (hg d)
lemma Orth.two {B} (h : Orth B) {f g : Fin 7 → TS} (hf : ∀ c : Fin 7, f c ∈ Ch (mz c)) (hg : ∀ c : Fin 7, g c ∈ Ch (mz c)) : B (∑ c, f c) (∑ c, g c) = ∑ c, B (f c) (g c) := by
  rw [LinearMap.map_sum₂]; /-> ⊢ ∑ i, (B (f i)) (∑ c, g c) = ∑ c, (B (f c)) (g c) -/ exact sum_congr rfl fun c _ => h.one (hf c) hg
def KF (p : ℕ) : BF := th p • TF + ka p • PF 15 0
def PP (p : ℕ) (z : ℝ) : BF := KF p - la p • PF (2*p) z
lemma KF_eq (p f g) : KF p f g = th p*TF f g+ka p*PF 15 0 f g := rfl
lemma PP_eq (p z f g) : PP p z f g = KF p f g-la p*PF (2*p) z f g := rfl
lemma KF_comm (p f g) : KF p f g = KF p g f := by rw [KF_eq, TF_comm, PF_comm]; /-> ⊢ th p * (TF g) f + ka p * ((PF 15 0) g) f = ((KF p) g) f -/ rfl
lemma PP_comm (p z f g) : PP p z f g = PP p z g f := by rw [PP_eq, KF_comm, PF_comm]; /-> ⊢ ((KF p) g) f - la p * ((PF (2 * p) z) g) f = ((PP p z) g) f -/ rfl
lemma bil {ι κ : Type} (B : BF) (s : Finset ι) (t : Finset κ) (x : ι → ℝ) (y : κ → ℝ) (f : ι → TS) (g : κ → TS) :
    B (∑ i ∈ s, (x i : ℝ) • f i) (∑ j ∈ t, (y j : ℝ) • g j) = ∑ i ∈ s, ∑ j ∈ t, x i*B (f i) (g j)*y j := by
  rw [LinearMap.map_sum₂]; /-> ⊢ ∑ i ∈ s, (B (x i • f i)) (∑ j ∈ t, y j • g j) = ∑ i ∈ s, ∑ j ∈ t, x i * (B (f i)) (g j) * y j -/ simp only [map_sum, map_smul, LinearMap.smul_apply, smul_eq_mul, mul_comm (y _)]
lemma lin {ι : Type} (B : BF) (s : Finset ι) (x : ι → ℝ) (f : ι → TS) (g) : B (∑ i ∈ s, x i • f i) g = ∑ i ∈ s, x i*B (f i) g := by
  rw [LinearMap.map_sum₂]; /-> ⊢ ∑ i ∈ s, (B (x i • f i)) g = ∑ i ∈ s, x i * (B (f i)) g -/ simp only [map_smul, LinearMap.smul_apply, smul_eq_mul]
lemma form_split (F : Rad.Facts) {V : Space → ℝ} (hV : Weight V) (f g : TS) : form₁ V f g = TF f g+∫ x, V x*(f.1 x*g.1 x) := by
  rw [TF_eq, form₁_eq hV f.2 g.2, form₁_eq (by fun_prop) f.2 g.2]; /-> ⊢ ∑ k, (∫ (x : Space), pd (unit k) (↑f) x * pd (unit k) (↑g) x) / 2 + ∫ (x : Space), V x * (↑f x * ↑g x) = (∑ k, (∫ (x : Space), pd (unit k) (↑f) x * pd (unit k) (↑g) x) / 2 + ∫ (x : Space), 0 * (↑f x * ↑g x)) + ∫ (x : Space), V x * (↑f x * ↑g x) -/ simp
def aval (p : ℕ) (z : ℝ) (n : ℕ) (u : ℕ → TS) (f s d : TS) : ℝ := 2*(KF p s f-PF 15 0 d f) -
  (PP p z s s + 1/(la p-1)*(la p^2*PF (2*p) z s s-2*la p*PF 15 0 s d+PF (2*p+1) z d d)) - ∑ k ∈ range n, (PP p z (u k) f-PP p z (u k) s)^2
lemma atom (F : Rad.Facts) {p} (hp : p<5) (z) (n : Fin 7 → ℕ) (hn : ∑ c, n c = ∑ l ∈ range 4, (2*l+1)*nnd p l) (u : Fin 7 → ℕ → TS) (hu : ∀ (c : Fin 7) k, u c k ∈ Ch (mz c))
    (neg : ∀ c, psd (n c) fun i j => -PP p z (u c i) (u c j) - if i=j then 1 else 0) (f : TS) {s d : Fin 7 → TS} (hs : ∀ c : Fin 7, s c ∈ Ch (mz c)) (hd : ∀ c : Fin 7, d c ∈ Ch (mz c)) :
    ∑ c, aval p z (n c) (u c) f (s c) (d c) ≤ KF p f f-PF (2*p) z f f := by
  have oP : Orth (PP p z) := fun m n e f a g b => by simp [PP_eq, KF_eq, orth_PF _ _ m n e f a g b, orth_TF F m n e f a g b]
  have fr (g : TS) : 0 ≤ PP p z g g+∑ c, ∑ k ∈ range (n c), PP p z (u c k) g^2 := by
    obtain ⟨e, U, h⟩ := flat fun x : Σ c, Fin (n c) => u x.1 x.2
    --> e : (c : Fin 7) × Fin (n c) ≃ Fin (Fintype.card ((c : Fin 7) × Fin (n c)));  U : ℕ → ↥TS
    --> h : ∀ (p : (c : Fin 7) × Fin (n c)), U ↑(e p) = u p.fst ↑p.snd
    have I : IsForm (fun _ : TS => True) fun f g => PP p z f g := ⟨⟨trivial, by simp⟩, fun _ _ _ _ => PP_comm .., fun _ _ _ _ _ _ _ => by simp⟩
    --> I : IsForm (fun x => True) fun f g => ((PP p z) f) g
    have := I.finite_rank_le (n := Fintype.card (Σ c, Fin (n c))) (u := U) (d := fun _ => 1) ?_ (by simp) (by simp) (fun x => ?_) g trivial
    --> this : 0 ≤ ((PP p z) g) g + ∑ i ∈ range (Fintype.card ((c : Fin 7) × Fin (n c))), ((PP p z) (U i)) g ^ 2 / 1
    · simpa only [sum_range, ← e.sum_comp, h, div_one, Fintype.sum_sigma] using this
    --> ⊢ IndexLE (fun x => True) (fun f => ((PP p z) f) f) (Fintype.card ((c : Fin 7) × Fin (n c)))
    · rw [show Fintype.card (Σ c, Fin (n c)) = ∑ c, n c by simp, hn]
      --> ⊢ IndexLE (fun x => True) (fun f => ((PP p z) f) f) (∑ l ∈ range 4, (2 * l + 1) * nnd p l)
      obtain ⟨l, hl⟩ := few F hp (cz z)
      --> l : (Space → ℝ) →ₗ[ℝ] Fin (∑ l ∈ range 4, (2 * l + 1) * nnd p l) → ℝ
      --> hl : ∀ (f : Space → ℝ), Trial f → l f = 0 → 0 ≤ (fun f => form₁ (fun x => vv p ‖x - cz z‖) f f - 0 * ∫ (x : Space), f x ^ 2) f
      refine ⟨l ∘ₗ TS.subtype, fun f _ h => (mul_nonneg (th_pos p).le (hl f f.2 h)).trans_eq ?_⟩
      --> x✝ : (fun x => True) f;  h : (l ∘ₗ TS.subtype) f = 0
      --> ⊢ th p * (fun f => form₁ (fun x => vv p ‖x - cz z‖) f f - 0 * ∫ (x : Space), f x ^ 2) ↑f = (fun f => ((PP p z) f) f) f
      have T := TS_trial f
      --> T : Trial ↑f
      simp only [form_split F (V := fun x => vv p ‖x-cz z‖) (by unfold vv; fun_prop), PP_eq, KF_eq, PF_eq, GS15 F]
      --> ⊢ th p * (((TF f) f + ∫ (x : Space), vv p ‖x - cz z‖ * (↑f x * ↑f x)) - 0 * ∫ (x : Space), ↑f x ^ 2) = (th p * (TF f) f + ka p * ∫ (x : Space), 1 * (↑f x * ↑f x)) - la p * ∫ (x : Space), GS (2 * p) ‖x - cz z‖ * (↑f x * ↑f x)
      simp (disch := fun_prop) only [vv, div_mul_eq_mul_div, add_mul, mul_assoc, integral_div, integral_add, integral_const_mul]
      --> ⊢ th p * ((TF f) f + ((ka p * ∫ (a : Space), ↑f a * ↑f a) + -la p * ∫ (a : Space), GS (2 * p) ‖a - cz z‖ * (↑f a * ↑f a)) / th p - 0 * ∫ (x : Space), ↑f x ^ 2) = th p * (TF f) f + ka p * (1 * ∫ (a : Space), ↑f a * ↑f a) - …
      have := th_pos p; field_simp; /-> this : 0 < th p  ⊢ th p * (TF f) f + ((ka p * ∫ (a : Space), ↑f a ^ 2) + -(la p * ∫ (a : Space), GS (2 * p) ‖a - cz z‖ * ↑f a ^ 2)) - (th p * ∫ (a : Space), ↑f a ^ 2) * 0 = (th p * (TF f) f + ka p * ∫ (a : Space), ↑f a ^ 2) - la p * ∫ (a : Space), GS (2 * p) ‖a - cz z‖ * ↑f a ^ 2 -/ ring
    --> x : ℕ → ℝ
    · simp only [sum_range, ← e.sum_comp, h, Fin.val_inj, e.apply_eq_iff_eq]
      --> ⊢ 0 ≤ ∑ x_1, ∑ x_2, x ↑(e x_1) * (-((PP p z) (u x_1.fst ↑x_1.snd)) (u x_2.fst ↑x_2.snd) - if x_1 = x_2 then 1 else 0) * x ↑(e x_2)
      simp only [Fintype.sum_sigma]
      --> ⊢ 0 ≤ ∑ x_1, ∑ x_2, ∑ x_3, ∑ x_4, x ↑(e ⟨x_1, x_2⟩) * (-((PP p z) (u x_1 ↑x_2)) (u x_3 ↑x_4) - if ⟨x_1, x_2⟩ = ⟨x_3, x_4⟩ then 1 else 0) * x ↑(e ⟨x_3, x_4⟩)
      refine sum_nonneg fun c _ => (neg c fun i => if h : i<n c then x (e ⟨c,i,h⟩) else 0).trans_eq ?_
      --> c : Fin 7;  x✝ : c ∈ univ
      --> ⊢ (∑ i ∈ range (n c), ∑ j ∈ range (n c), (if h : i < n c then x ↑(e ⟨c, ⟨i, h⟩⟩) else 0) * (fun i j => -((PP p z) (u c i)) (u c j) - if i = j then 1 else 0) i j * if h : j < n c then x ↑(e ⟨c, ⟨j, h⟩⟩) else 0) = ∑ x_1, ∑ x_2, ∑ x_3, x ↑(e ⟨c, x_1⟩) * (-((PP p z) (u c ↑x_1)) (u x_2 ↑x_3) - if ⟨c, x_1⟩ = ⟨x_2, x_3⟩ then 1 else 0) * x ↑(e ⟨x_2, x_3⟩)
      simp only [sum_range]; refine sum_congr rfl fun i _ => ?_
      --> i : Fin (n c);  x✝ : i ∈ univ
      --> ⊢ (∑ i_1, (if h : ↑i < n c then x ↑(e ⟨c, ⟨↑i, h⟩⟩) else 0) * (-((PP p z) (u c ↑i)) (u c ↑i_1) - if ↑i = ↑i_1 then 1 else 0) * if h : ↑i_1 < n c then x ↑(e ⟨c, ⟨↑i_1, h⟩⟩) else 0) = ∑ x_1, ∑ x_2, x ↑(e ⟨c, i⟩) * (-((PP p z) (u c ↑i)) (u x_1 ↑x_2) - if ⟨c, i⟩ = ⟨x_1, x_2⟩ then 1 else 0) * x ↑(e ⟨x_1, x_2⟩)
      rw [Fintype.sum_eq_single c fun d k => by simp [k.symm, oP (mz c) (mz d) (by unfold mz; omega) _ (hu c _) _ (hu d _)]]
      --> ⊢ … = ∑ x_1, x ↑(e ⟨c, i⟩) * (-((PP p z) (u c ↑i)) (u c ↑x_1) - if ⟨c, i⟩ = ⟨c, x_1⟩ then 1 else 0) * x ↑(e ⟨c, x_1⟩)
      simp [Fin.val_inj]
  have b (g d : TS) : 2*PF 15 0 d g ≤ PF (2*p) z g g+PF (2*p+1) z d d := by
    have := TS_trial g; have := TS_trial d
    --> this✝ : Trial ↑g;  this : Trial ↑d
    simp only [PF_eq, GS15 F]; rw [← integral_const_mul, ← integral_add (by fun_prop) (by fun_prop)]
    --> ⊢ ∫ (a : Space), 2 * (1 * (↑d a * ↑g a)) ≤ ∫ (a : Space), GS (2 * p) ‖a - cz z‖ * (↑g a * ↑g a) + GS (2 * p + 1) ‖a - cz z‖ * (↑d a * ↑d a)
    refine integral_mono_ae (by fun_prop) (by fun_prop) ?_
    --> ⊢ (fun a => 2 * (1 * (↑d a * ↑g a))) ≤ᵐ[volume] fun a => …
    filter_upwards [volume.ae_ne (cz z)] with x hx
    --> x : Space;  hx : x ≠ cz z
    --> ⊢ 2 * (1 * (↑d x * ↑g x)) ≤ GS (2 * p) ‖x - cz z‖ * (↑g x * ↑g x) + GS (2 * p + 1) ‖x - cz z‖ * (↑d x * ↑d x)
    linarith [baz (GS_inv F (p := p) (by omega) (norm_sub_pos_iff.2 hx)) (d.1 x) (g.1 x)]
  have a := fr (f-∑ c, s c)
  --> a : 0 ≤ ((PP p z) (f - ∑ c, s c)) (f - ∑ c, s c) + ∑ c, ∑ k ∈ range (n c), ((PP p z) (u c k)) (f - ∑ c, s c) ^ 2
  simp only [map_sub, LinearMap.sub_apply, fun c k => oP.one (hu c k) hs] at a
  --> a : 0 ≤ ((PP p z) f) f - ((PP p z) (∑ c, s c)) f - (((PP p z) f) (∑ c, s c) - ((PP p z) (∑ c, s c)) (∑ c, s c)) + ∑ x, ∑ x_1 ∈ range (n x), (((PP p z) (u x x_1)) f - ((PP p z) (u x x_1)) (s x)) ^ 2
  simp only [aval, sum_sub_distrib, sum_add_distrib, ← mul_sum, ← oP.two hs hs, ← (orth_PF _ _).two hs hs, ← (orth_PF _ _).two hs hd, ← (orth_PF _ _).two hd hd, ← LinearMap.map_sum₂]
  --> ⊢ 2 * (((KF p) (∑ i, s i)) f - ((PF 15 0) (∑ i, d i)) f) - (((PP p z) (∑ i, s i)) (∑ i, s i) + 1 / (la p - 1) * (la p ^ 2 * ((PF (2 * p) z) (∑ i, s i)) (∑ i, s i) - 2 * la p * ((PF 15 0) (∑ i, s i)) (∑ i, d i) + ((PF (2 * p + 1) z) (∑ i, d i)) (∑ i, d i))) - ∑ x, ∑ k ∈ range (n x), (((PP p z) (u x k)) f - ((PP p z) (u x k)) (s x)) ^ 2 ≤ ((KF p) f) f - ((PF (2 * p) z) f) f
  generalize ∑ c, s c = S at a ⊢; generalize ∑ c, d c = D
  --> S : ↥TS;  a : 0 ≤ ((PP p z) f) f - ((PP p z) S) f - (((PP p z) f) S - ((PP p z) S) S) + …;  D : ↥TS
  --> ⊢ 2 * (((KF p) S) f - ((PF 15 0) D) f) - (((PP p z) S) S + 1 / (la p - 1) * (la p ^ 2 * ((PF (2 * p) z) S) S - 2 * la p * ((PF 15 0) S) D + ((PF (2 * p + 1) z) D) D)) - … ≤ ((KF p) f) f - ((PF (2 * p) z) f) f
  have b := b (la p • S-(la p-1) • f) D
  --> b : 2 * ((PF 15 0) D) (la p • S - (la p - 1) • f) ≤ ((PF (2 * p) z) (la p • S - (la p - 1) • f)) (la p • S - (la p - 1) • f) + ((PF (2 * p + 1) z) D) D
  simp only [map_sub, map_smul, LinearMap.sub_apply, LinearMap.smul_apply, smul_eq_mul, PF_comm _ _ f S, PF_comm _ _ D S] at b
  --> b : 2 * (la p * ((PF 15 0) S) D - (la p - 1) * ((PF 15 0) D) f) ≤ la p * (la p * ((PF (2 * p) z) S) S - (la p - 1) * ((PF (2 * p) z) S) f) - (la p - 1) * (la p * ((PF (2 * p) z) S) f - (la p - 1) * ((PF (2 * p) z) f) f) + ((PF (2 * p + 1) z) D) D
  have : 2*la p*PF (2*p) z S f-2*PF 15 0 D f-(la p-1)*PF (2*p) z f f ≤ 1/(la p-1)*(la p^2*PF (2*p) z S S-2*la p*PF 15 0 S D+PF (2*p+1) z D D) := by
    rw [one_div, le_inv_mul_iff₀ (sub_pos.2 (F.2.2.2.2.1 p hp).1)]; /-> ⊢ (la p - 1) * (… - (la p - 1) * ((PF (2 * p) z) f) f) ≤ … + ((PF (2 * p + 1) z) D) D -/ linarith
  linarith [PP_comm p z f S, PP_eq p z S f, PP_eq p z f f]
lemma aval_sum (p z n) (u : ℕ → TS) (f) (N o) (s d : ℕ → TS) (x : ℕ → ℝ) (hN : o+n ≤ N) (hx : ∀ k<n, x (o+k) = PP p z (u k) f) :
    aval p z n u f (∑ v ∈ range N, x v • s v) (∑ v ∈ range N, x v • d v) = 2*∑ v ∈ range N, x v*(KF p (s v) f-PF 15 0 (d v) f) -
    quad N (fun v w => PP p z (s v) (s w) + 1/(la p-1)*(la p^2*PF (2*p) z (s v) (s w)-2*la p*PF 15 0 (s v) (d w)+PF (2*p+1) z (d v) (d w)) +
      ∑ k ∈ range n, ((if v=o+k then 1 else 0)-PP p z (s v) (u k))*((if w=o+k then 1 else 0)-PP p z (s w) (u k))) x := by
  simp only [aval, bil]; rw [sub_sub]; congr 1
  --> ⊢ 2 * (((KF p) (∑ v ∈ range N, x v • s v)) f - ((PF 15 0) (∑ v ∈ range N, x v • d v)) f) = …
  · simp only [lin, mul_sub, sum_sub_distrib]
  --> ⊢ ∑ i ∈ range N, ∑ j ∈ range N, x i * ((PP p z) (s i)) (s j) * x j + 1 / (la p - 1) * (la p ^ 2 * ∑ i ∈ range N, ∑ j ∈ range N, x i * ((PF (2 * p) z) (s i)) (s j) * x j - 2 * la p * ∑ i ∈ range N, ∑ j ∈ range N, x i * ((PF 15 0) (s i)) (d j) * x j + ∑ i ∈ range N, ∑ j ∈ range N, x i * ((PF (2 * p + 1) z) (d i)) (d j) * x j) + ∑ k ∈ range n, (((PP p z) (u k)) f - ((PP p z) (u k)) (∑ v ∈ range N, x v • s v)) ^ 2 = …
  rw [quad_add]; congr 1
  --> ⊢ … = quad N (fun v w => …) x
  · simp only [quad_add, quad_sub, quad_mul]; /-> ⊢ … = quad N (fun i j => ((PP p z) (s i)) (s j)) x + 1 / (la p - 1) * (la p ^ 2 * quad N (fun i j => ((PF (2 * p) z) (s i)) (s j)) x - 2 * la p * quad N (fun i j => ((PF 15 0) (s i)) (d j)) x + quad N (fun i j => ((PF (2 * p + 1) z) (d i)) (d j)) x) -/ rfl
  --> ⊢ … = quad N (fun v w => …) x
  rw [quad_sum]; refine sum_congr rfl fun k hk => ?_
  --> k : ℕ;  hk : k ∈ range n  ⊢ … = quad N (fun v w => …) x
  rw [mem_range] at hk
  --> hk : k < n
  rw [quad_outer, ← sq, PP_comm _ _ _ (∑ _ ∈ _, _), lin]; /-> ⊢ (((PP p z) (u k)) f - ∑ i ∈ range N, x i * ((PP p z) (s i)) (u k)) ^ 2 = (∑ i ∈ range N, ((if i = o + k then 1 else 0) - ((PP p z) (s i)) (u k)) * x i) ^ 2 -/ simp [mul_sub, sub_mul, show o+k<N by omega, hx k hk, mul_comm]

def Ax : Submodule ℝ (Space → ℝ) := .span ℝ (ev '' {u | 0<u.a})
lemma Ax_trial {G} (h : G ∈ Ax) : Trial G := (Submodule.span_le (p := TS)).2 (by rintro _ ⟨u, hu, rfl⟩; exact ev_trial hu) h
def dn (e : ℕ) (G H : Space → ℝ) (x : Space) := rr x^e*(G x*H x)
lemma dn_mem (e) {G H} (a : G ∈ Ax) (b : H ∈ Ax) : dn e G H ∈ Ax := by
  change (fun x => rr x^e)*(G*H) ∈ Ax
  induction a, b using Submodule.span_induction₂ with
  --> x y : Space → ℝ;  a : x ∈ ev '' {u | 0 < u.a};  b : y ∈ ev '' {u | 0 < u.a}
  --> ⊢ (fun x => rr x ^ e) * (x * y) ∈ Ax
  | mem_mem x y a b => obtain ⟨u, hu, rfl⟩ := a; obtain ⟨v, hv, rfl⟩ := b; /-> u : Mo;  hu : u ∈ {u | 0 < u.a};  v : Mo;  hv : v ∈ {u | 0 < u.a}  ⊢ (fun x => rr x ^ e) * (ev u * ev v) ∈ Ax -/ exact Submodule.subset_span ⟨mul e u v, (add_pos hu hv : 0<u.a+v.a), funext (ev_mul e u v)⟩
  | _ => simp only [mul_add, add_mul, mul_zero, zero_mul, smul_mul_assoc, mul_smul_comm, zero_mem, add_mem, Submodule.smul_mem, *]
def J0 (l : ℕ) (z : ℂ) (m n : ℤ) (G H : Space → ℝ) := ∫ y, GS l ‖y 0-y 1‖*h2 z m n y*(G (y 0)*H (y 1))
def JJ (l d : ℕ) := J0 l 1 d (-d)
lemma J0_ev (l z m n) {u v : Mo} (a : 0<u.a) (b : 0<v.a) : J0 l z m n (ev u) (ev v) = if m+n=0 then z.re*∑ j ∈ range (gn l), gc l j*I2 m.natAbs (ga l j) u v else 0 := by
  have := ev_trial a; have := ev_trial b
  --> this✝ : Trial (ev u);  this : Trial (ev v)
  simp only [J0, GS, sum_mul, mul_assoc (gc _ _)]
  --> ⊢ ∫ (y : Config 2), ∑ x ∈ range (gn l), gc l x * (rexp (-ga l x * ‖y 0 - y 1‖ ^ 2) * h2 z m n y * (ev u (y 0) * ev v (y 1))) = …
  rw [integral_finsetSum _ fun j _ => by have := ga_nn l j; /-> j : ℕ;  x✝ : j ∈ range (gn l);  this : 0 ≤ ga l j  ⊢ Integrable (fun y => gc l j * (rexp (-ga l j * ‖y 0 - y 1‖ ^ 2) * h2 z m n y * (ev u (y 0) * ev v (y 1)))) volume -/ fun_prop (disch := assumption)]
  --> ⊢ ∑ i ∈ range (gn l), ∫ (a : Config 2), gc l i * (rexp (-ga l i * ‖a 0 - a 1‖ ^ 2) * h2 z m n a * (ev u (a 0) * ev v (a 1))) = …
  simp only [integral_const_mul, base2 _ _ _ a b (ga_nn ..)]; /-> ⊢ (∑ x ∈ range (gn l), gc l x * if m + n = 0 then z.re * I2 m.natAbs (ga l x) u v else 0) = … -/ split_ifs <;> simp [mul_sum, mul_left_comm]
lemma J0_sum {ι κ : Type} (l z m n) (s : Finset ι) (t : Finset κ) (x : ι → ℝ) (y : κ → ℝ) {f : ι → Space → ℝ} {g : κ → Space → ℝ} (hf : ∀ i ∈ s, Trial (f i)) (hg : ∀ i ∈ t, Trial (g i)) :
    J0 l z m n (∑ i ∈ s, x i • f i) (∑ j ∈ t, y j • g j) = ∑ i ∈ s, x i*∑ j ∈ t, y j*J0 l z m n (f i) (g j) := by
  simp only [J0, mul_sum, ← integral_const_mul]
  --> ⊢ ∫ (y_1 : Config 2), GS l ‖y_1 0 - y_1 1‖ * h2 z m n y_1 * ((∑ i ∈ s, x i • f i) (y_1 0) * (∑ j ∈ t, y j • g j) (y_1 1)) = ∑ x_1 ∈ s, ∑ x_2 ∈ t, ∫ (a : Config 2), x x_1 * (y x_2 * (GS l ‖a 0 - a 1‖ * h2 z m n a * (f x_1 (a 0) * g x_2 (a 1))))
  rw [← sum_product', ← integral_finsetSum _ fun p h => by have := hf _ (mem_product.1 h).1; have := hg _ (mem_product.1 h).2; /-> p : ι × κ;  h : p ∈ s ×ˢ t;  this✝ : Trial (f p.1);  this : Trial (g p.2)  ⊢ Integrable (fun a => x p.1 * (y p.2 * (GS l ‖a 0 - a 1‖ * h2 z m n a * (f p.1 (a 0) * g p.2 (a 1))))) volume -/ fun_prop]
  --> ⊢ … = ∫ (a : Config 2), ∑ i ∈ s ×ˢ t, x i.1 * (y i.2 * (GS l ‖a 0 - a 1‖ * h2 z m n a * (f i.1 (a 0) * g i.2 (a 1))))
  congr 1; ext w; simp only [Finset.sum_apply, sum_mul_sum, sum_product]; simp only [mul_sum, Pi.smul_apply, smul_eq_mul]
  --> w : Config 2
  --> ⊢ ∑ x_1 ∈ s, ∑ i ∈ t, GS l ‖w 0 - w 1‖ * h2 z m n w * (x x_1 * f x_1 (w 0) * (y i * g i (w 1))) = ∑ x_1 ∈ s, ∑ x_2 ∈ t, x x_1 * (y x_2 * (GS l ‖w 0 - w 1‖ * h2 z m n w * (f x_1 (w 0) * g x_2 (w 1))))
  exact sum_congr rfl fun _ _ => sum_congr rfl fun _ _ => by ring
lemma J0_eq (l z m n) {G H} (a : G ∈ Ax) (b : H ∈ Ax) : J0 l z m n G H = if m+n=0 then z.re*JJ l m.natAbs G H else 0 := by
  obtain ⟨x, hx, rfl⟩ := (Finsupp.mem_span_image_iff_linearCombination ℝ).1 a
  --> x : Mo →₀ ℝ;  hx : x ∈ Finsupp.supported ℝ ℝ {u | 0 < u.a}
  --> a : (Finsupp.linearCombination ℝ ev) x ∈ Ax
  --> ⊢ J0 l z m n ((Finsupp.linearCombination ℝ ev) x) H = if m + n = 0 then z.re * JJ l m.natAbs ((Finsupp.linearCombination ℝ ev) x) H else 0
  obtain ⟨y, hy, rfl⟩ := (Finsupp.mem_span_image_iff_linearCombination ℝ).1 b
  --> y : Mo →₀ ℝ;  hy : y ∈ Finsupp.supported ℝ ℝ {u | 0 < u.a}
  --> b : (Finsupp.linearCombination ℝ ev) y ∈ Ax
  --> ⊢ J0 l z m n … ((Finsupp.linearCombination ℝ ev) y) = if m + n = 0 then z.re * JJ l m.natAbs … ((Finsupp.linearCombination ℝ ev) y) else 0
  simp only [Finsupp.linearCombination_apply, Finsupp.sum, JJ, J0_sum _ _ _ _ x.support y.support _ _ (fun _ h => ev_trial (hx h)) (fun _ h => ev_trial (hy h))]
  --> ⊢ ∑ i ∈ x.support, x i * ∑ j ∈ y.support, y j * J0 l z m n (ev i) (ev j) = if m + n = 0 then z.re * ∑ i ∈ x.support, x i * ∑ j ∈ y.support, y j * J0 l 1 (↑m.natAbs) (-↑m.natAbs) (ev i) (ev j) else 0
  split_ifs with h
  --> h : m + n = 0
  --> ⊢ ∑ i ∈ x.support, x i * ∑ j ∈ y.support, y j * J0 l z m n (ev i) (ev j) = z.re * ∑ i ∈ x.support, x i * ∑ j ∈ y.support, y j * J0 l 1 (↑m.natAbs) (-↑m.natAbs) (ev i) (ev j)
  · simp only [mul_sum]; refine sum_congr rfl fun u a => sum_congr rfl fun v b => ?_
    --> u : Mo;  a : u ∈ x.support;  v : Mo;  b : v ∈ y.support
    --> ⊢ x u * (y v * J0 l z m n (ev u) (ev v)) = z.re * (x u * (y v * J0 l 1 (↑m.natAbs) (-↑m.natAbs) (ev u) (ev v)))
    simp only [J0_ev _ _ _ _ (hx a) (hy b), h, add_neg_cancel, if_true, Int.natAbs_natCast, Complex.one_re]; /-> ⊢ x u * (y v * (z.re * ∑ j ∈ range (gn l), gc l j * I2 m.natAbs (ga l j) u v)) = z.re * (x u * (y v * (1 * ∑ j ∈ range (gn l), gc l j * I2 m.natAbs (ga l j) u v))) -/ ring
  --> h : ¬m + n = 0  ⊢ ∑ i ∈ x.support, x i * ∑ j ∈ y.support, y j * J0 l z m n (ev i) (ev j) = 0
  · exact sum_eq_zero fun u a => mul_eq_zero_of_right _ (sum_eq_zero fun v b => by simp [J0_ev _ _ _ _ (hx a) (hy b), h])
lemma JJ_comm (l d G H) : JJ l d G H = JJ l d H G := by
  have e (G H : Space → ℝ) : JJ l d G H = _ := cfg2 fun x y => GS l ‖x-y‖*(1*hm d x*hm (-d) y).re*(G x*H y)
  --> e : ∀ (G H : Space → ℝ), JJ l d G H = ∫ (p : Space × Space), GS l ‖p.1 - p.2‖ * (1 * hm (↑d) p.1 * hm (-↑d) p.2).re * (G p.1 * H p.2)
  rw [e, e, Measure.volume_eq_prod, ← integral_prod_swap]; congr 1; ext p
  --> p : Space × Space
  --> ⊢ GS l ‖p.swap.1 - p.swap.2‖ * (1 * hm (↑d) p.swap.1 * hm (-↑d) p.swap.2).re * (G p.swap.1 * H p.swap.2) = GS l ‖p.1 - p.2‖ * (1 * hm (↑d) p.1 * hm (-↑d) p.2).re * (H p.1 * G p.2)
  simp only [Prod.fst_swap, Prod.snd_swap, norm_sub_rev p.2, hm_neg, one_mul, Complex.mul_re, Complex.conj_re, Complex.conj_im]; /-> ⊢ GS l ‖p.1 - p.2‖ * ((hm (↑d) p.2).re * (hm (↑d) p.1).re - (hm (↑d) p.2).im * -(hm (↑d) p.1).im) * (G p.2 * H p.1) = GS l ‖p.1 - p.2‖ * ((hm (↑d) p.1).re * (hm (↑d) p.2).re - (hm (↑d) p.1).im * -(hm (↑d) p.2).im) * (H p.1 * G p.2) -/ ring
lemma pair_gram (l) (p q r s : ℤ) {P Q R S} (a : P ∈ Ax) (b : Q ∈ Ax) (c : R ∈ Ax) (d : S ∈ Ax) :
    ∫ y, GS l ‖y 0-y 1‖*((h2 (1-Complex.I) p q y*(P (y 0)*Q (y 1)))*(h2 (1-Complex.I) r s y*(R (y 0)*S (y 1)))) =
    if p+q=r+s then JJ l (p+ -r).natAbs (dn (ee p (-r)) P R) (dn (ee q (-s)) Q S) else 0 := by
  trans J0 l 1 (p+ -r) (q+ -s) (dn (ee p (-r)) P R) (dn (ee q (-s)) Q S) + J0 l (-Complex.I) (p+r) (q+s) (dn (ee p r) P R) (dn (ee q s) Q S)
  --> ⊢ … = J0 l 1 (p + -r) (q + -s) (dn (ee p (-r)) P R) (dn (ee q (-s)) Q S) + J0 l (-Complex.I) (p + r) (q + s) (dn (ee p r) P R) (dn (ee q s) Q S)
  · have T e := Ax_trial (dn_mem e a c); have T' e := Ax_trial (dn_mem e b d)
    --> T : ∀ (e : ℕ), Trial (dn e P R);  T' : ∀ (e : ℕ), Trial (dn e Q S)
    unfold J0; rw [← integral_add (by fun_prop) (by fun_prop)]; congr 1; ext y
    --> y : Config 2
    --> ⊢ … = GS l ‖y 0 - y 1‖ * h2 1 (p + -r) (q + -s) y * (dn (ee p (-r)) P R (y 0) * dn (ee q (-s)) Q S (y 1)) + GS l ‖y 0 - y 1‖ * h2 (-Complex.I) (p + r) (q + s) y * (dn (ee p r) P R (y 0) * dn (ee q s) Q S (y 1))
    have k z p q r s : h2 z (p+r) (q+s) y*rr (y 0)^ee p r*rr (y 1)^ee q s = (z*(hm p (y 0)*hm r (y 0))*(hm q (y 1)*hm s (y 1))).re := by
      simp only [hm_mul, h2, ← Complex.re_mul_ofReal]; congr 1; /-> ⊢ z * hm (p + r) (y 0) * hm (q + s) (y 1) * ↑(rr (y 0) ^ ee p r) * ↑(rr (y 1) ^ ee q s) = z * (hm (p + r) (y 0) * ↑(rr (y 0) ^ ee p r)) * (hm (q + s) (y 1) * ↑(rr (y 1) ^ ee q s)) -/ ring
    have : h2 (1-Complex.I) p q y*h2 (1-Complex.I) r s y = _ + _ := Eq.trans (by simp [h2, hm_neg]; ring) (congrArg₂ (·+·) (k 1 p q (-r) (-s)) (k (-Complex.I) p q r s)).symm
    --> this : h2 (1 - Complex.I) p q y * h2 (1 - Complex.I) r s y = h2 1 (p + -r) (q + -s) y * rr (y 0) ^ ee p (-r) * rr (y 1) ^ ee q (-s) + h2 (-Complex.I) (p + r) (q + s) y * rr (y 0) ^ ee p r * rr (y 1) ^ ee q s
    simp only [dn]; /-> ⊢ … = … * (rr (y 0) ^ ee p (-r) * (P (y 0) * R (y 0)) * (rr (y 1) ^ ee q (-s) * (Q (y 1) * S (y 1)))) + … * (rr (y 0) ^ ee p r * (P (y 0) * R (y 0)) * (rr (y 1) ^ ee q s * (Q (y 1) * S (y 1)))) -/ linear_combination GS l ‖y 0-y 1‖*P (y 0)*Q (y 1)*R (y 0)*S (y 1)*this
  --> ⊢ J0 l 1 (p + -r) (q + -s) (dn (ee p (-r)) P R) (dn (ee q (-s)) Q S) + J0 l (-Complex.I) (p + r) (q + s) (dn (ee p r) P R) (dn (ee q s) Q S) = …
  simp [J0_eq _ _ _ _ (dn_mem _ a c) (dn_mem _ b d), show p+ -r+(q+ -s)=0 ↔ p+q=r+s by omega]
lemma h2_Hh (p q y) : h2 (1-Complex.I) p q y = (Hh p (y 0)*Hh q (y 1)+Hh p (y 0)*Hh (-q) (y 1)+Hh (-p) (y 0)*Hh q (y 1)-Hh (-p) (y 0)*Hh (-q) (y 1))/2 := by
  simp [h2, Hh, hr, hm_neg]; ring
end B
end
end

-- Module Tb
def Tb.Facts : Prop :=
  (∀ «g» : ℕ, «g» < (Numerics.«NG») → (∀ «m» : ℕ, «m» < (4 : ℕ) → (∀ «i» : ℕ, «i» < (Numerics.«nm» «g» «m») → ((0 : ℝ) < (Numerics.«GW» «g» «m» «i» «i»))))) ∧
  (∀ «g» : ℕ, «g» < (Numerics.«NG») → (∀ «m» : ℕ, «m» < (4 : ℕ) → (∀ «n» : ℕ, «n» < (4 : ℕ) → (((Numerics.«pok» «g» (Numerics.«dd» «m» «n») «m» «n») = (1 : ℕ)) ∧ ((Numerics.«pok» «g» («m» + «n») «m» «n») = (1 : ℕ)))))) ∧
  True
section
noncomputable section
namespace B
open QM Finset Numerics Real
lemma memo (f : ℕ → ℕ → ℕ → ℕ → ℕ → ℝ) (h w o k : ℕ → ℕ) (g m A i j : ℕ) :
    (let B := g*16+m*2+A; let x := o B+(i*w B+j)
     if m<8 ∧ A<2 ∧ j<w B ∧ i<h B ∧ k (x/256) = B then (let B := k (x/256); let y := x-o B; if y/w B<h B then f (B/16) (B/2%8) (B%2) (y/w B) (y%w B) else 0) else f g m A i j) = f g m A i j := by
  extract_lets B x B2 y; refine ite_eq_right_iff.2 fun ⟨a, b, c, d, e⟩ => ?_
  --> B x B2 y : ℕ;  x✝ : m < 8 ∧ A < 2 ∧ j < w B ∧ i < h B ∧ k (x / 256) = B;  a : m < 8;  b : A < 2
  --> c : j < w B;  d : i < h B;  e : k (x / 256) = B
  --> ⊢ (if y / w B2 < h B2 then f (B2 / 16) (B2 / 2 % 8) (B2 % 2) (y / w B2) (y % w B2) else 0) = f g m A i j
  have : (i*w B+j)/w B = i := by rw [add_comm, Nat.add_mul_div_right _ _ (by omega), Nat.div_eq_of_lt c, zero_add]
  simp only [y, B2, e]; simp only [x, Nat.add_sub_cancel_left, this, if_pos d, Nat.mul_add_mod_of_lt c]; /-> ⊢ f (B / 16) (B / 2 % 8) (B % 2) i j = f g m A i j -/ congr 1 <;> omega
lemma C0_eq (g m A i j) : C0 g m A i j = C0_f g m A i j := by unfold C0 C0_t; /-> ⊢ (have B := g * 16 + m * 2 + A; have x := C0_o B + (i * C0_w B + j); if m < 8 ∧ A < 2 ∧ j < C0_w B ∧ i < C0_h B ∧ C0_k (x / 256) = B then have B := C0_k (x / 256); have y := x - C0_o B; if y / C0_w B < C0_h B then C0_f (B / 16) (B / 2 % 8) (B % 2) (y / C0_w B) (y % C0_w B) else 0 else C0_f g m A i j) = C0_f g m A i j -/ exact memo C0_f C0_h C0_w C0_o C0_k g m A i j
lemma S0_eq (g m A i j) : S0 g m A i j = S0_f g m A i j := by unfold S0 S0_t; /-> ⊢ (have B := g * 16 + m * 2 + A; have x := S0_o B + (i * S0_w B + j); if m < 8 ∧ A < 2 ∧ j < S0_w B ∧ i < S0_h B ∧ S0_k (x / 256) = B then have B := S0_k (x / 256); have y := x - S0_o B; if y / S0_w B < S0_h B then S0_f (B / 16) (B / 2 % 8) (B % 2) (y / S0_w B) (y % S0_w B) else 0 else S0_f g m A i j) = S0_f g m A i j -/ exact memo S0_f S0_h S0_w S0_o S0_k g m A i j
lemma SC_eq (g m A i j) : SC g m A i j = SC_f g m A i j := by unfold SC SC_t; /-> ⊢ (have B := g * 16 + m * 2 + A; have x := SC_o B + (i * SC_w B + j); if m < 8 ∧ A < 2 ∧ j < SC_w B ∧ i < SC_h B ∧ SC_k (x / 256) = B then have B := SC_k (x / 256); have y := x - SC_o B; if y / SC_w B < SC_h B then SC_f (B / 16) (B / 2 % 8) (B % 2) (y / SC_w B) (y % SC_w B) else 0 else SC_f g m A i j) = SC_f g m A i j -/ exact memo SC_f SC_h SC_w SC_o SC_k g m A i j
lemma Dm_row {g m A i n j} (h : Dm_r g m A i n = 1) (hj : j<n) : Dm_t (Dm_b g m A i+j) = Dm g m A i j := by
  obtain ⟨a, b, c, d, e⟩ := ite10 h
  --> a : m < 8;  b : A < 2;  c : n ≤ Dm_w (g * 16 + m * 2 + A);  d : i < Dm_h (g * 16 + m * 2 + A)
  --> e : ∀ c < (Dm_b g m A i + n - 1) / 256 + 1 - Dm_b g m A i / 256, Dm_k (Dm_b g m A i / 256 + c) = g * 16 + m * 2 + A
  have e := e ((Dm_b g m A i+j)/256-Dm_b g m A i/256) (by omega)
  --> e : Dm_k (Dm_b g m A i / 256 + ((Dm_b g m A i + j) / 256 - Dm_b g m A i / 256)) = g * 16 + m * 2 + A
  rw [Nat.add_sub_cancel' (by omega)] at e
  --> e : Dm_k ((Dm_b g m A i + j) / 256) = g * 16 + m * 2 + A
  have k : Dm_b g m A i+j = Dm_o (g*16+m*2+A)+(i*Dm_w (g*16+m*2+A)+j) := add_assoc ..
  rw [k] at e ⊢; unfold Dm; /-> e : Dm_k ((Dm_o (g * 16 + m * 2 + A) + (i * Dm_w (g * 16 + m * 2 + A) + j)) / 256) = g * 16 + m * 2 + A  ⊢ Dm_t (Dm_o (g * 16 + m * 2 + A) + (i * Dm_w (g * 16 + m * 2 + A) + j)) = have B := g * 16 + m * 2 + A; have x := Dm_o B + (i * Dm_w B + j); if m < 8 ∧ A < 2 ∧ j < Dm_w B ∧ i < Dm_h B ∧ Dm_k (x / 256) = B then Dm_t x else Dm_f g m A i j -/ exact (if_pos ⟨a, b, hj.trans_le c, d, e⟩).symm
lemma Dm_eq (g m A i j) : Dm g m A i j = Dm_f g m A i j := by unfold Dm Dm_t; /-> ⊢ (have B := g * 16 + m * 2 + A; have x := Dm_o B + (i * Dm_w B + j); if m < 8 ∧ A < 2 ∧ j < Dm_w B ∧ i < Dm_h B ∧ Dm_k (x / 256) = B then have B := Dm_k (x / 256); have y := x - Dm_o B; if y / Dm_w B < Dm_h B then Dm_f (B / 16) (B / 2 % 8) (B % 2) (y / Dm_w B) (y % Dm_w B) else 0 else Dm_f g m A i j) = Dm_f g m A i j -/ exact memo Dm_f Dm_h Dm_w Dm_o Dm_k g m A i j
lemma E0_eq (g m A i j) : E0 g m A i j = E0_f g m A i j := by unfold E0 E0_t; /-> ⊢ (have B := g * 16 + m * 2 + A; have x := E0_o B + (i * E0_w B + j); if m < 8 ∧ A < 2 ∧ j < E0_w B ∧ i < E0_h B ∧ E0_k (x / 256) = B then have B := E0_k (x / 256); have y := x - E0_o B; if y / E0_w B < E0_h B then E0_f (B / 16) (B / 2 % 8) (B % 2) (y / E0_w B) (y % E0_w B) else 0 else E0_f g m A i j) = E0_f g m A i j -/ exact memo E0_f E0_h E0_w E0_o E0_k g m A i j
lemma Es_row {g m A i n j} (h : Es_r g m A i n = 1) (hj : j<n) : Es_t (Es_b g m A i+j) = Es g m A i j := by
  obtain ⟨a, b, c, d, e⟩ := ite10 h
  --> a : m < 8;  b : A < 2;  c : n ≤ Es_w (g * 16 + m * 2 + A);  d : i < Es_h (g * 16 + m * 2 + A)
  --> e : ∀ c < (Es_b g m A i + n - 1) / 256 + 1 - Es_b g m A i / 256, Es_k (Es_b g m A i / 256 + c) = g * 16 + m * 2 + A
  have e := e ((Es_b g m A i+j)/256-Es_b g m A i/256) (by omega)
  --> e : Es_k (Es_b g m A i / 256 + ((Es_b g m A i + j) / 256 - Es_b g m A i / 256)) = g * 16 + m * 2 + A
  rw [Nat.add_sub_cancel' (by omega)] at e
  --> e : Es_k ((Es_b g m A i + j) / 256) = g * 16 + m * 2 + A
  have k : Es_b g m A i+j = Es_o (g*16+m*2+A)+(i*Es_w (g*16+m*2+A)+j) := add_assoc ..
  rw [k] at e ⊢; unfold Es; /-> e : Es_k ((Es_o (g * 16 + m * 2 + A) + (i * Es_w (g * 16 + m * 2 + A) + j)) / 256) = g * 16 + m * 2 + A  ⊢ Es_t (Es_o (g * 16 + m * 2 + A) + (i * Es_w (g * 16 + m * 2 + A) + j)) = have B := g * 16 + m * 2 + A; have x := Es_o B + (i * Es_w B + j); if m < 8 ∧ A < 2 ∧ j < Es_w B ∧ i < Es_h B ∧ Es_k (x / 256) = B then Es_t x else Es_f g m A i j -/ exact (if_pos ⟨a, b, hj.trans_le c, d, e⟩).symm
lemma Es_eq (g m A i j) : Es g m A i j = Es_f g m A i j := by unfold Es Es_t; /-> ⊢ (have B := g * 16 + m * 2 + A; have x := Es_o B + (i * Es_w B + j); if m < 8 ∧ A < 2 ∧ j < Es_w B ∧ i < Es_h B ∧ Es_k (x / 256) = B then have B := Es_k (x / 256); have y := x - Es_o B; if y / Es_w B < Es_h B then Es_f (B / 16) (B / 2 % 8) (B % 2) (y / Es_w B) (y % Es_w B) else 0 else Es_f g m A i j) = Es_f g m A i j -/ exact memo Es_f Es_h Es_w Es_o Es_k g m A i j
lemma dDmEs_eq (g m A i j n) : dDmEs g m A i j n = ∑ l ∈ range n, Dm g m A i l*Es g m A j l := by
  unfold dDmEs; /-> ⊢ (have x := Dm_b g m A i; have y := Es_b g m A j; if Dm_r g m A i n = 1 ∧ Es_r g m A j n = 1 then ∑ l ∈ range n, Dm_t (x + l) * Es_t (y + l) else …) = ∑ l ∈ range n, Dm g m A i l * Es g m A j l -/ exact ite_eq_right_iff.2 fun h => sum_congr rfl fun l hl => by rw [Dm_row h.1 (mem_range.1 hl), Es_row h.2 (mem_range.1 hl)]
lemma E1_row {g m A i n j} (h : E1_r g m A i n = 1) (hj : j<n) : E1_t (E1_b g m A i+j) = E1 g m A i j := by
  obtain ⟨a, b, c, d, e⟩ := ite10 h
  --> a : m < 8;  b : A < 2;  c : n ≤ E1_w (g * 16 + m * 2 + A);  d : i < E1_h (g * 16 + m * 2 + A)
  --> e : ∀ c < (E1_b g m A i + n - 1) / 256 + 1 - E1_b g m A i / 256, E1_k (E1_b g m A i / 256 + c) = g * 16 + m * 2 + A
  have e := e ((E1_b g m A i+j)/256-E1_b g m A i/256) (by omega)
  --> e : E1_k (E1_b g m A i / 256 + ((E1_b g m A i + j) / 256 - E1_b g m A i / 256)) = g * 16 + m * 2 + A
  rw [Nat.add_sub_cancel' (by omega)] at e
  --> e : E1_k ((E1_b g m A i + j) / 256) = g * 16 + m * 2 + A
  have k : E1_b g m A i+j = E1_o (g*16+m*2+A)+(i*E1_w (g*16+m*2+A)+j) := add_assoc ..
  rw [k] at e ⊢; unfold E1; /-> e : E1_k ((E1_o (g * 16 + m * 2 + A) + (i * E1_w (g * 16 + m * 2 + A) + j)) / 256) = g * 16 + m * 2 + A  ⊢ E1_t (E1_o (g * 16 + m * 2 + A) + (i * E1_w (g * 16 + m * 2 + A) + j)) = have B := g * 16 + m * 2 + A; have x := E1_o B + (i * E1_w B + j); if m < 8 ∧ A < 2 ∧ j < E1_w B ∧ i < E1_h B ∧ E1_k (x / 256) = B then E1_t x else E1_f g m A i j -/ exact (if_pos ⟨a, b, hj.trans_le c, d, e⟩).symm
lemma E1_eq (g m A i j) : E1 g m A i j = E1_f g m A i j := by unfold E1 E1_t; exact memo E1_f E1_h E1_w E1_o E1_k g m A i j
lemma dDmE1_eq (g m A i j n) : dDmE1 g m A i j n = ∑ l ∈ range n, Dm g m A i l*E1 g m A j l := by
  unfold dDmE1; /-> ⊢ (have x := Dm_b g m A i; have y := E1_b g m A j; if Dm_r g m A i n = 1 ∧ E1_r g m A j n = 1 then ∑ l ∈ range n, Dm_t (x + l) * E1_t (y + l) else …) = ∑ l ∈ range n, Dm g m A i l * E1 g m A j l -/ exact ite_eq_right_iff.2 fun h => sum_congr rfl fun l hl => by rw [Dm_row h.1 (mem_range.1 hl), E1_row h.2 (mem_range.1 hl)]
lemma E2_eq (g m A i j) : E2 g m A i j = E2_f g m A i j := by unfold E2 E2_t; exact memo E2_f E2_h E2_w E2_o E2_k g m A i j
def MO (g l i : ℕ) : Mo := ⟨ma l i, mb g l i, mn l i, mk l i⟩
lemma MO_pos (g l i) : 0 < (MO g l i).a := by simp [MO, ma, fA]
lemma same_eq {l u a b n k} (h : same l u a b n k = 1) (g) : MO g l u = ⟨a/4096, b/4096*tt g, n, k⟩ := by
  obtain ⟨rfl, rfl, rfl, rfl⟩ := ite10 h; /-> h : same l u (fA l u) (mo l 1 u) (mn l u) (Numerics.mk l u) = 1  ⊢ MO g l u = { a := ↑(fA l u) / 4096, b := ↑(mo l 1 u) / 4096 * tt g, n := mn l u, k := Numerics.mk l u } -/ rfl
lemma isp_eq {l e i j} (h : isp l e i j = 1) (g) : MO g (l+1) (ps l e i j) = mul e (MO g l i) (MO g l j) := by
  rw [same_eq h]; /-> ⊢ { a := ↑(fA l i + fA l j) / 4096, b := ↑(mo l 1 i + mo l 1 j) / 4096 * tt g, n := mn l i + mn l j + e, k := Numerics.mk l i + Numerics.mk l j } = mul e (MO g l i) (MO g l j) -/ simp [mul, MO, ma, mb, add_div, add_mul]
lemma mz_abs (c) : (mz c).natAbs = am c := by unfold mz am dd; /-> ⊢ (↑c - 3).natAbs = c - 3 + (3 - c) -/ omega
lemma am_lt {c} (h : c<7) : am c<4 := by unfold am dd; /-> ⊢ c - 3 + (3 - c) < 4 -/ omega
def sp (g l c n : ℕ) (x : ℕ → ℝ) : TS := ∑ i ∈ range n, x i • bs (mz c) (MO g l i)
lemma sp_mem (g l c n x) : sp g l c n x ∈ Ch (mz c) := sum_mem fun _ _ => Submodule.smul_mem _ _ (bs_mem _ _)
def orb (g c a : ℕ) : TS := sp g (ol g) c (no g (am c)) (FC g (am c) a)
def gr (g m a : ℕ) : Space → ℝ := ∑ i ∈ range (no g m), FC g m a i • ev (MO g (ol g) i)
lemma gr_mem (g m a) : gr g m a ∈ Ax := sum_mem fun _ _ => Submodule.smul_mem _ _ (Submodule.subset_span ⟨_, MO_pos _ _ _, rfl⟩)
lemma orb_eq (g c a x) : (orb g c a).1 x = Hh (mz c) x*gr g (am c) a x := by
  simp only [orb, sp, TS_sum, bs_eq _ (MO_pos _ _ _), gr, Finset.sum_apply, mul_sum, Pi.smul_apply, smul_eq_mul, mul_left_comm]
def Ok (g p : ℕ) : Prop := p/7 < nm g (am (p%7))
def fo (g p : ℕ) : TS := orb g (p%7) (p/7)
def go (g p : ℕ) := gr g (am (p%7)) (p/7)
lemma m7 (p : ℕ) : p%7<7 := by omega
lemma S_eq (F : Rad.Facts) (f g : TS) : PF 15 0 f g = ∫ x, f.1 x*g.1 x := by simp only [PF_eq, GS15 F, one_mul]
lemma tri {f : ℕ → ℕ → ℝ} (i j) (h : f j i = f i j) : (if min i j ≤ max i j then f (max i j) (min i j) else 0) = f i j := by
  rw [if_pos min_le_max]; rcases le_total i j with g | g <;> simp [g, h]
lemma dn_comm (e G H) : dn e G H = dn e H G := by ext x; /-> x : Space  ⊢ dn e G H x = dn e H G x -/ simp [dn, mul_comm]
def DD (g d x : ℕ) : Space → ℝ := ∑ u ∈ range (nq g d), Dm g d 0 x u • ev (MO g (ol g+1) u)
lemma E3_eq (g d x y) : E3 g d x y = JJ (kl g) d (DD g d x) (DD g d y) := by
  have a i j : E0 g d 0 (max i j) (min i j) = JJ (kl g) d (ev (MO g (ol g+1) i)) (ev (MO g (ol g+1) j)) := by
    rw [← tri (f := fun i j => JJ (kl g) d (ev (MO g (ol g+1) i)) (ev (MO g (ol g+1) j))) i j (JJ_comm ..), E0_eq, E0_f, JJ, J0_ev _ _ _ _ (MO_pos _ _ _) (MO_pos _ _ _)]
    simp [eri, I2, MO, mul_sum, mul_left_comm]
  rw [← tri (f := fun i j => JJ (kl g) d (DD g d i) (DD g d j)) x y (JJ_comm ..), E3, E2_eq, E2_f, JJ_comm, JJ, DD, DD,
    J0_sum _ _ _ _ _ _ _ _ (fun _ _ => ev_trial (MO_pos _ _ _)) (fun _ _ => ev_trial (MO_pos _ _ _))]
  --> ⊢ (if min x y ≤ max x y then dDmE1 g d 0 (min x y) (max x y) (nq g d) else 0) = if min x y ≤ max x y then ∑ i ∈ range (nq g d), Dm g d 0 (min x y) i * ∑ j ∈ range (nq g d), Dm g d 0 (max x y) j * J0 (kl g) 1 (↑d) (-↑d) (ev (MO g (ol g + 1) i)) (ev (MO g (ol g + 1) j)) else 0
  simp only [dDmE1_eq, E1_eq, E1_f, dDmEs_eq, Es_eq, Es_f, a, JJ]
variable (T : Tb.Facts) {g : ℕ} (hg : g<NG)
include T hg
lemma fo_orth (F : Rad.Facts) {p q} (hp : Ok g p) (hq : Ok g q) : ∫ x, (fo g p).1 x*(fo g q).1 x = if p=q then 1 else 0 := by
  by_cases h : p%7 = q%7
  --> h : p % 7 = q % 7
  · have e : p=q ↔ p/7=q/7 := by omega
    simp only [e, fo, Ok, h] at hp hq ⊢
    --> hq : q / 7 < nm g (am (q % 7));  hp : p / 7 < nm g (am (q % 7))
    --> ⊢ ∫ (x : Space), ↑(orb g (q % 7) (p / 7)) x * ↑(orb g (q % 7) (q / 7)) x = if p / 7 = q / 7 then 1 else 0
    have c7 := m7 q
    --> c7 : q % 7 < 7
    generalize q%7 = c at *
    --> c : ℕ;  hq : q / 7 < nm g (am c);  h : p % 7 = c;  hp : p / 7 < nm g (am c);  c7 : c < 7
    --> ⊢ ∫ (x : Space), ↑(orb g c (p / 7)) x * ↑(orb g c (q / 7)) x = if p / 7 = q / 7 then 1 else 0
    have := (orbitals_of_gramSchmidt (M := no g (am c)) (n := nm g (am c)) (b := fun i => (bs (mz c) (MO g (ol g) i)).1) (U := FC g (am c)) (fun _ _ => TS_trial _) (S0 g (am c) 0) (C0 g (am c) 0) (GW g (am c))
      (fun i _ j _ => by rw [← S_eq F, PF_bs _ _ _ _ (MO_pos _ _ _) (MO_pos _ _ _), if_pos rfl, S0_eq, mz_abs]; /-> i : ℕ;  x✝¹ : i < no g (am c);  j : ℕ;  x✝ : j < no g (am c)  ⊢ MLu 15 0 (mul (am c) (MO g (ol g) i) (MO g (ol g) j)) = S0_f g (am c) 0 i j -/ rfl)
      (fun j _ i _ => by rw [GW]; simp only [SC_eq, SC_f]) (fun i p => by rw [FC]) (T.1 g hg _ (am_lt c7))).overlap _ hp _ hq
    --> this : ∫ (y : Space), combine (no g (am c)) (fun i => ↑(bs (mz c) (MO g (ol g) i))) (FC g (am c)) (p / 7) y * combine (no g (am c)) (fun i => ↑(bs (mz c) (MO g (ol g) i))) (FC g (am c)) (q / 7) y = if p / 7 = q / 7 then 1 else 0
    simpa only [combine, orb, sp, TS_sum] using this
  --> h : ¬p % 7 = q % 7
  · rw [← S_eq F, if_neg (by omega)]; /-> ⊢ ((PF 15 0) (fo g p)) (fo g q) = 0 -/ exact orth_PF _ _ (mz (p%7)) (mz (q%7)) (by unfold mz; omega) _ (sp_mem _ _ _ _ _) _ (sp_mem _ _ _ _ _)
lemma DD_eq {m n a b d} (hm : m<4) (hn : n<4) (ha : a<nm g m) (hb : b<nm g n) (hd : d=dd m n ∨ d=m+n) :
    DD g d (rp g d (4*a+m) (4*b+n)) = dn ((m+n-d)/2) (gr g m a) (gr g n b) := by
  have P m n (hm : m<4) (hn : n<4) (hd : d=dd m n ∨ d=m+n) : pok g d m n = 1 := by have := T.2.1 g hg m hm n hn; rcases hd with rfl | rfl; /-> this : pok g (dd m n) m n = 1 ∧ pok g (m + n) m n = 1;  hd : dd m n = dd m✝ n✝ ∨ dd m n = m✝ + n✝  ⊢ pok g (dd m n) m n = 1 -/ exacts [this.1, this.2]
  have K m n a b x (hm : m<4) (hn : n<4) (hd : d=dd m n ∨ d=m+n) (h0 : pr g d 0 x = 4*a+m) (h1 : pr g d 1 x = 4*b+n) : DD g d x = dn ((m+n-d)/2) (gr g m a) (gr g n b) := by
    have h := (ite10 (P m n hm hn hd)).1
    --> h : ∀ i < no g m, ∀ j < no g n, isp (ol g) ((m + n - d) / 2) i j = 1 ∧ ps (ol g) ((m + n - d) / 2) i j < nq g d ∧ jf (ol g) ((m + n - d) / 2) (ps (ol g) ((m + n - d) / 2) i j) i = j
    ext y
    --> y : Space  ⊢ DD g d x y = dn ((m + n - d) / 2) (gr g m a) (gr g n b) y
    simp only [DD, Dm_eq, Dm_f, h0, h1, show (4*a+m)%4 = m by omega, show (4*a+m)/4 = a by omega, show (4*b+n)%4 = n by omega, show (4*b+n)/4 = b by omega, dn, gr, Finset.sum_apply, Pi.smul_apply, smul_eq_mul, den]
    --> ⊢ ∑ x ∈ range (nq g d), (∑ x_1 ∈ range (no g m), if jf (ol g) ((m + n - d) / 2) x x_1 < no g n ∧ ps (ol g) ((m + n - d) / 2) x_1 (jf (ol g) ((m + n - d) / 2) x x_1) = x then FC g m a x_1 * FC g n b (jf (ol g) ((m + n - d) / 2) x x_1) else 0) * ev (MO g (ol g + 1) x) y = rr y ^ ((m + n - d) / 2) * ((∑ x ∈ range (no g m), FC g m a x * ev (MO g (ol g) x) y) * ∑ x ∈ range (no g n), FC g n b x * ev (MO g (ol g) x) y)
    generalize (m+n-d)/2 = e at h ⊢
    --> e : ℕ
    --> h : ∀ i < no g m, ∀ j < no g n, isp (ol g) e i j = 1 ∧ ps (ol g) e i j < nq g d ∧ jf (ol g) e (ps (ol g) e i j) i = j
    --> ⊢ ∑ x ∈ range (nq g d), (∑ x_1 ∈ range (no g m), if jf (ol g) e x x_1 < no g n ∧ ps (ol g) e x_1 (jf (ol g) e x x_1) = x then FC g m a x_1 * FC g n b (jf (ol g) e x x_1) else 0) * ev (MO g (ol g + 1) x) y = rr y ^ e * …
    rw [sum_mul_sum]; simp only [sum_mul, mul_sum]; rw [sum_comm]; refine sum_congr rfl fun i hi => ?_
    --> i : ℕ;  hi : i ∈ range (no g m)
    --> ⊢ ∑ x ∈ range (nq g d), (if jf (ol g) e x i < no g n ∧ ps (ol g) e i (jf (ol g) e x i) = x then FC g m a i * FC g n b (jf (ol g) e x i) else 0) * ev (MO g (ol g + 1) x) y = ∑ i_1 ∈ range (no g n), rr y ^ e * (FC g m a i * ev (MO g (ol g) i) y * (FC g n b i_1 * ev (MO g (ol g) i_1) y))
    have h := h i (mem_range.1 hi)
    --> h : ∀ j < no g n, isp (ol g) e i j = 1 ∧ ps (ol g) e i j < nq g d ∧ jf (ol g) e (ps (ol g) e i j) i = j
    simp only [ite_mul, zero_mul]; rw [← sum_filter]
    --> ⊢ ∑ a_1 ∈ range (nq g d) with jf (ol g) e a_1 i < no g n ∧ ps (ol g) e i (jf (ol g) e a_1 i) = a_1, FC g m a i * FC g n b (jf (ol g) e a_1 i) * ev (MO g (ol g + 1) a_1) y = …
    refine (sum_nbij' (ps (ol g) e i) (fun u => jf (ol g) e u i) ?_ ?_ ?_ ?_ ?_).symm <;> simp only [mem_filter, mem_range]
    --> ⊢ ∀ a < no g n, ps (ol g) e i a < nq g d ∧ jf (ol g) e (ps (ol g) e i a) i < no g n ∧ ps (ol g) e i (jf (ol g) e (ps (ol g) e i a) i) = ps (ol g) e i a
    · intro j hj; /-> j : ℕ;  hj : j < no g n  ⊢ ps (ol g) e i j < nq g d ∧ jf (ol g) e (ps (ol g) e i j) i < no g n ∧ ps (ol g) e i (jf (ol g) e (ps (ol g) e i j) i) = ps (ol g) e i j -/ simp [h j hj, hj]
    --> ⊢ ∀ (a : ℕ), a < nq g d ∧ jf (ol g) e a i < no g n ∧ ps (ol g) e i (jf (ol g) e a i) = a → jf (ol g) e a i < no g n
    · exact fun _ h => h.2.1
    --> ⊢ ∀ a < no g n, jf (ol g) e (ps (ol g) e i a) i = a
    · exact fun j hj => (h j hj).2.2
    --> ⊢ ∀ (a : ℕ), a < nq g d ∧ jf (ol g) e a i < no g n ∧ ps (ol g) e i (jf (ol g) e a i) = a → ps (ol g) e i (jf (ol g) e a i) = a
    · exact fun _ h => h.2.2
    --> ⊢ ∀ a_1 < no g n, rr y ^ e * (FC g m a i * ev (MO g (ol g) i) y * (FC g n b a_1 * ev (MO g (ol g) a_1) y)) = FC g m a i * FC g n b (jf (ol g) e (ps (ol g) e i a_1) i) * ev (MO g (ol g + 1) (ps (ol g) e i a_1)) y
    · intro j hj; rw [isp_eq (h j hj).1, (h j hj).2.2, ev_mul]; /-> j : ℕ;  hj : j < no g n  ⊢ rr y ^ e * (FC g m a i * ev (MO g (ol g) i) y * (FC g n b j * ev (MO g (ol g) j) y)) = FC g m a i * FC g n b j * (rr y ^ e * (ev (MO g (ol g) i) y * ev (MO g (ol g) j) y)) -/ ring
  rcases (ite10 (P m n hm hn hd)).2 a ha b hb with h | h
  --> h : pr g d 0 (rp g d (4 * a + m) (4 * b + n)) = 4 * a + m ∧ pr g d 1 (rp g d (4 * a + m) (4 * b + n)) = 4 * b + n
  · exact K _ _ _ _ _ hm hn hd h.1 h.2
  --> h : pr g d 1 (rp g d (4 * a + m) (4 * b + n)) = 4 * a + m ∧ pr g d 0 (rp g d (4 * a + m) (4 * b + n)) = 4 * b + n
  · rw [K _ _ _ _ _ hn hm (by unfold dd at *; omega) h.2 h.1, dn_comm, add_comm]
def Ph2 (g p q : ℕ) (y : Config 2) := h2 (1-Complex.I) (mz (p%7)) (mz (q%7)) y*(go g p (y 0)*go g q (y 1))
lemma RR_eq {p q r s} (hp : Ok g p) (hq : Ok g q) (hr : Ok g r) (hs : Ok g s) (P R Q S : ℤ) (d) (a : P.natAbs = am (p%7)) (b : R.natAbs = am (r%7)) (c : Q.natAbs = am (q%7)) (e : S.natAbs = am (s%7))
    (h : (P+R).natAbs = d) (h' : (Q+S).natAbs = d) : RR g d p r q s = JJ (kl g) d (dn (ee P R) (go g p) (go g r)) (dn (ee Q S) (go g q) (go g s)) := by
  simp only [RR, E3_eq, rc]
  --> ⊢ JJ (kl g) d (DD g d (rp g d (4 * (p / 7) + am (p % 7)) (4 * (r / 7) + am (r % 7)))) (DD g d (rp g d (4 * (q / 7) + am (q % 7)) (4 * (s / 7) + am (s % 7)))) = …
  rw [DD_eq T hg (am_lt (m7 p)) (am_lt (m7 r)) hp hr (by unfold dd; omega), DD_eq T hg (am_lt (m7 q)) (am_lt (m7 s)) hq hs (by unfold dd; /-> ⊢ d = am (q % 7) - am (s % 7) + (am (s % 7) - am (q % 7)) ∨ d = am (q % 7) + am (s % 7) -/ omega)]
  --> ⊢ JJ (kl g) d (dn ((am (p % 7) + am (r % 7) - d) / 2) (gr g (am (p % 7)) (p / 7)) (gr g (am (r % 7)) (r / 7))) (dn ((am (q % 7) + am (s % 7) - d) / 2) (gr g (am (q % 7)) (q / 7)) (gr g (am (s % 7)) (s / 7))) = …
  simp only [ee, a, b, c, e, h, h', go]
lemma Uc_eq {p q r s} (hp : Ok g p) (hq : Ok g q) (hr : Ok g r) (hs : Ok g s) : Uc g p q r s = ∫ y, GS (kl g) ‖y 0-y 1‖*(Ph2 g p q y*Ph2 g r s y) := by
  refine Eq.trans ?_ (pair_gram _ _ _ _ _ (gr_mem _ _ _) (gr_mem _ _ _) (gr_mem _ _ _) (gr_mem _ _ _)).symm
  --> ⊢ Uc g p q r s = if mz (p % 7) + mz (q % 7) = mz (r % 7) + mz (s % 7) then JJ (kl g) (mz (p % 7) + -mz (r % 7)).natAbs (dn (ee (mz (p % 7)) (-mz (r % 7))) (gr g (am (p % 7)) (p / 7)) (gr g (am (r % 7)) (r / 7))) (dn (ee (mz (q % 7)) (-mz (s % 7))) (gr g (am (q % 7)) (q / 7)) (gr g (am (s % 7)) (s / 7))) else 0
  refine if_ctx_congr (by unfold mz; omega) (fun h => ?_) fun _ => rfl
  --> h : mz (p % 7) + mz (q % 7) = mz (r % 7) + mz (s % 7)  ⊢ RR g (dd (p % 7) (r % 7)) p r q s = …
  rw [show dd (p%7) (r%7) = (mz (p%7)+ -mz (r%7)).natAbs by unfold mz dd; /-> ⊢ p % 7 - r % 7 + (r % 7 - p % 7) = (↑(p % 7) - 3 + -(↑(r % 7) - 3)).natAbs -/ omega]
  --> ⊢ RR g (mz (p % 7) + -mz (r % 7)).natAbs p r q s = …
  exact RR_eq T hg hp hq hr hs _ _ _ _ _ (mz_abs _) (by simp [mz_abs]) (mz_abs _) (by simp [mz_abs]) rfl (by omega)
omit T hg
lemma bar_mod (p) : bar p%7 = 6-p%7 := by unfold bar; /-> ⊢ (7 * (p / 7) + (6 - p % 7)) % 7 = 6 - p % 7 -/ omega
lemma bar_div (p) : bar p/7 = p/7 := by unfold bar; /-> ⊢ (7 * (p / 7) + (6 - p % 7)) / 7 = p / 7 -/ omega
lemma bar_bar (p) : bar (bar p) = p := by unfold bar; /-> ⊢ 7 * ((7 * (p / 7) + (6 - p % 7)) / 7) + (6 - (7 * (p / 7) + (6 - p % 7)) % 7) = p -/ omega
lemma bar_am (p) : am (bar p%7) = am (p%7) := by rw [bar_mod]; unfold am dd; /-> ⊢ 6 - p % 7 - 3 + (3 - (6 - p % 7)) = p % 7 - 3 + (3 - p % 7) -/ omega
lemma bar_mz (p) : mz (bar p%7) = -mz (p%7) := by rw [bar_mod]; unfold mz; /-> ⊢ ↑(6 - p % 7) - 3 = -(↑(p % 7) - 3) -/ omega
lemma Ok.bar {p} (h : Ok g p) : Ok g (bar p) := by rwa [Ok, bar_am, bar_div]
lemma Ph2_eq (g p q y) : Ph2 g p q y = ((fo g p).1 (y 0)*(fo g q).1 (y 1)+(fo g p).1 (y 0)*(fo g (bar q)).1 (y 1)+(fo g (bar p)).1 (y 0)*(fo g q).1 (y 1)-(fo g (bar p)).1 (y 0)*(fo g (bar q)).1 (y 1))/2 := by
  simp only [Ph2, h2_Hh, fo, orb_eq, bar_am, bar_div, bar_mz, go]; ring
@[fun_prop] lemma Ph2_trial (g p q) : Trial (Ph2 g p q) := by
  have h p : Trial (go g p) := Ax_trial (gr_mem _ _ _)
  unfold Ph2; /-> ⊢ Trial fun y => h2 (1 - Complex.I) (mz (p % 7)) (mz (q % 7)) y * (go g p (y 0) * go g q (y 1)) -/ fun_prop
end B
end
end

-- Module Lo2
def Lo2.Facts : Prop :=
  (∀ «g» : ℕ, «g» < ((Numerics.«NG») - (1 : ℕ)) → (∀ «k» : ℕ, «k» < (7 : ℕ) → (((0 : ℕ) < (Numerics.«nm» «g» (0 : ℕ))) ∧ ((∀ «i» : ℕ, «i» < (Numerics.«npe» «g» «k») → ((((Numerics.«pe» «g» «k» (0 : ℕ) «i») / (7 : ℕ)) < (Numerics.«nm» «g» (Numerics.«am» ((Numerics.«pe» «g» … (the rest restates the numerics in Lean)
section
noncomputable section
namespace B
open QM Finset Numerics Real
lemma YG_eq (g m A i j) : YG g m A i j = YG_f g m A i j := by unfold YG YG_t; exact memo YG_f YG_h YG_w YG_o YG_k g m A i j
lemma ZZ_eq (g m A i j) : ZZ g m A i j = ZZ_f g m A i j := by unfold ZZ ZZ_t; exact memo ZZ_f ZZ_h ZZ_w ZZ_o ZZ_k g m A i j
lemma Z2_row {g m A i n j} (h : Z2_r g m A i n = 1) (hj : j<n) : Z2_t (Z2_b g m A i+j) = Z2 g m A i j := by
  obtain ⟨a, b, c, d, e⟩ := ite10 h
  --> a : m < 8;  b : A < 2;  c : n ≤ Z2_w (g * 16 + m * 2 + A);  d : i < Z2_h (g * 16 + m * 2 + A)
  --> e : ∀ c < (Z2_b g m A i + n - 1) / 256 + 1 - Z2_b g m A i / 256, Z2_k (Z2_b g m A i / 256 + c) = g * 16 + m * 2 + A
  have e := e ((Z2_b g m A i+j)/256-Z2_b g m A i/256) (by omega)
  --> e : Z2_k (Z2_b g m A i / 256 + ((Z2_b g m A i + j) / 256 - Z2_b g m A i / 256)) = g * 16 + m * 2 + A
  rw [Nat.add_sub_cancel' (by omega)] at e
  --> e : Z2_k ((Z2_b g m A i + j) / 256) = g * 16 + m * 2 + A
  have k : Z2_b g m A i+j = Z2_o (g*16+m*2+A)+(i*Z2_w (g*16+m*2+A)+j) := add_assoc ..
  rw [k] at e ⊢; unfold Z2; /-> e : Z2_k ((Z2_o (g * 16 + m * 2 + A) + (i * Z2_w (g * 16 + m * 2 + A) + j)) / 256) = g * 16 + m * 2 + A  ⊢ Z2_t (Z2_o (g * 16 + m * 2 + A) + (i * Z2_w (g * 16 + m * 2 + A) + j)) = have B := g * 16 + m * 2 + A; have x := Z2_o B + (i * Z2_w B + j); if m < 8 ∧ A < 2 ∧ j < Z2_w B ∧ i < Z2_h B ∧ Z2_k (x / 256) = B then Z2_t x else Z2_f g m A i j -/ exact (if_pos ⟨a, b, hj.trans_le c, d, e⟩).symm
lemma Z2_eq (g m A i j) : Z2 g m A i j = Z2_f g m A i j := by unfold Z2 Z2_t; exact memo Z2_f Z2_h Z2_w Z2_o Z2_k g m A i j
lemma UU_row {g m A i n j} (h : UU_r g m A i n = 1) (hj : j<n) : UU_t (UU_b g m A i+j) = UU g m A i j := by
  obtain ⟨a, b, c, d, e⟩ := ite10 h
  --> a : m < 8;  b : A < 2;  c : n ≤ UU_w (g * 16 + m * 2 + A);  d : i < UU_h (g * 16 + m * 2 + A)
  --> e : ∀ c < (UU_b g m A i + n - 1) / 256 + 1 - UU_b g m A i / 256, UU_k (UU_b g m A i / 256 + c) = g * 16 + m * 2 + A
  have e := e ((UU_b g m A i+j)/256-UU_b g m A i/256) (by omega)
  --> e : UU_k (UU_b g m A i / 256 + ((UU_b g m A i + j) / 256 - UU_b g m A i / 256)) = g * 16 + m * 2 + A
  rw [Nat.add_sub_cancel' (by omega)] at e
  --> e : UU_k ((UU_b g m A i + j) / 256) = g * 16 + m * 2 + A
  have k : UU_b g m A i+j = UU_o (g*16+m*2+A)+(i*UU_w (g*16+m*2+A)+j) := add_assoc ..
  rw [k] at e ⊢; unfold UU; /-> e : UU_k ((UU_o (g * 16 + m * 2 + A) + (i * UU_w (g * 16 + m * 2 + A) + j)) / 256) = g * 16 + m * 2 + A  ⊢ UU_t (UU_o (g * 16 + m * 2 + A) + (i * UU_w (g * 16 + m * 2 + A) + j)) = have B := g * 16 + m * 2 + A; have x := UU_o B + (i * UU_w B + j); if m < 8 ∧ A < 2 ∧ j < UU_w B ∧ i < UU_h B ∧ UU_k (x / 256) = B then UU_t x else UU_f g m A i j -/ exact (if_pos ⟨a, b, hj.trans_le c, d, e⟩).symm
lemma UU_eq (g m A i j) : UU g m A i j = UU_f g m A i j := by unfold UU UU_t; exact memo UU_f UU_h UU_w UU_o UU_k g m A i j
lemma dZ2UU_eq (g m A i j n) : dZ2UU g m A i j n = ∑ l ∈ range n, Z2 g m A i l*UU g m A j l := by
  unfold dZ2UU; /-> ⊢ (have x := Z2_b g m A i; have y := UU_b g m A j; if Z2_r g m A i n = 1 ∧ UU_r g m A j n = 1 then ∑ l ∈ range n, Z2_t (x + l) * UU_t (y + l) else …) = ∑ l ∈ range n, Z2 g m A i l * UU g m A j l -/ exact ite_eq_right_iff.2 fun h => sum_congr rfl fun l hl => by rw [Z2_row h.1 (mem_range.1 hl), UU_row h.2 (mem_range.1 hl)]
lemma ZU_row {g m A i n j} (h : ZU_r g m A i n = 1) (hj : j<n) : ZU_t (ZU_b g m A i+j) = ZU g m A i j := by
  obtain ⟨a, b, c, d, e⟩ := ite10 h
  --> a : m < 8;  b : A < 2;  c : n ≤ ZU_w (g * 16 + m * 2 + A);  d : i < ZU_h (g * 16 + m * 2 + A)
  --> e : ∀ c < (ZU_b g m A i + n - 1) / 256 + 1 - ZU_b g m A i / 256, ZU_k (ZU_b g m A i / 256 + c) = g * 16 + m * 2 + A
  have e := e ((ZU_b g m A i+j)/256-ZU_b g m A i/256) (by omega)
  --> e : ZU_k (ZU_b g m A i / 256 + ((ZU_b g m A i + j) / 256 - ZU_b g m A i / 256)) = g * 16 + m * 2 + A
  rw [Nat.add_sub_cancel' (by omega)] at e
  --> e : ZU_k ((ZU_b g m A i + j) / 256) = g * 16 + m * 2 + A
  have k : ZU_b g m A i+j = ZU_o (g*16+m*2+A)+(i*ZU_w (g*16+m*2+A)+j) := add_assoc ..
  rw [k] at e ⊢; unfold ZU; /-> e : ZU_k ((ZU_o (g * 16 + m * 2 + A) + (i * ZU_w (g * 16 + m * 2 + A) + j)) / 256) = g * 16 + m * 2 + A  ⊢ ZU_t (ZU_o (g * 16 + m * 2 + A) + (i * ZU_w (g * 16 + m * 2 + A) + j)) = have B := g * 16 + m * 2 + A; have x := ZU_o B + (i * ZU_w B + j); if m < 8 ∧ A < 2 ∧ j < ZU_w B ∧ i < ZU_h B ∧ ZU_k (x / 256) = B then ZU_t x else ZU_f g m A i j -/ exact (if_pos ⟨a, b, hj.trans_le c, d, e⟩).symm
lemma ZU_eq (g m A i j) : ZU g m A i j = ZU_f g m A i j := by unfold ZU ZU_t; exact memo ZU_f ZU_h ZU_w ZU_o ZU_k g m A i j
lemma dUUZU_eq (g m A i j n) : dUUZU g m A i j n = ∑ l ∈ range n, UU g m A i l*ZU g m A j l := by
  unfold dUUZU; /-> ⊢ (have x := UU_b g m A i; have y := ZU_b g m A j; if UU_r g m A i n = 1 ∧ ZU_r g m A j n = 1 then ∑ l ∈ range n, UU_t (x + l) * ZU_t (y + l) else …) = ∑ l ∈ range n, UU g m A i l * ZU g m A j l -/ exact ite_eq_right_iff.2 fun h => sum_congr rfl fun l hl => by rw [UU_row h.1 (mem_range.1 hl), ZU_row h.2 (mem_range.1 hl)]
lemma UZ_eq (g m A i j) : UZ g m A i j = UZ_f g m A i j := by unfold UZ UZ_t; exact memo UZ_f UZ_h UZ_w UZ_o UZ_k g m A i j
lemma yd2_eq (g x k i j) : yd2 g x k i j = yd1 g x k i j := ite_eq_right_iff.2 fun h => by
  --> ⊢ YG g (k - 6) (x / 2) (max i j) (min i j) = yd1 g x k i j
  rw [YG_eq, YG_f, show 2*(x/2) = x by omega, Nat.sub_add_cancel h.2.2]
  --> ⊢ (if min i j ≤ max i j then yd1 g x k (max i j) (min i j) else 0) = yd1 g x k i j
  refine tri i j ?_
  --> ⊢ yd1 g x k j i = yd1 g x k i j
  simp only [yd1, ydot, Nat.cast_sum, mul_sum, ← sum_sub_distrib]; exact sum_congr rfl fun _ _ => by push_cast; /-> x✝ : x✝¹ ∈ range (yblk g x k 0)  ⊢ (long) -/ ring
lemma pk_Y (g t) : PosKernel fun x y : ℕ×ℕ => YY g t x.1 x.2 y.1 y.2 := by
  have y1 x k : PosKernel fun u v : ℕ×ℕ => Y1 g x k u.1 u.2 v.1 v.2 := by
    refine pk_congr (PosKernel.sum (s := range (yblk g x k 0)) fun c _ => posKernel_rank_one fun u : ℕ×ℕ => ysc g x u.1 u.2*((LD (yblk g x k 2+ypos g x u.1 u.2+c*yblk g x k 1):ℝ)-100000000)) fun u v => ?_
    --> u v : ℕ × ℕ
    --> ⊢ ∑ a ∈ range (yblk g x k 0), ysc g x u.1 u.2 * (↑(LD (yblk g x k 2 + ypos g x u.1 u.2 + a * yblk g x k 1)) - 100000000) * (ysc g x v.1 v.2 * (↑(LD (yblk g x k 2 + ypos g x v.1 v.2 + a * yblk g x k 1)) - 100000000)) = Y1 g x k u.1 u.2 v.1 v.2
    unfold Y1; split_ifs with h
    --> h : yblk g x k 0 = 0
    --> ⊢ ∑ a ∈ range (yblk g x k 0), ysc g x u.1 u.2 * (↑(LD (yblk g x k 2 + ypos g x u.1 u.2 + a * yblk g x k 1)) - 100000000) * (ysc g x v.1 v.2 * (↑(LD (yblk g x k 2 + ypos g x v.1 v.2 + a * yblk g x k 1)) - 100000000)) = 0
    · simp [h]
    --> h : ¬yblk g x k 0 = 0
    --> ⊢ … = ysc g x u.1 u.2 * ysc g x v.1 v.2 * yd2 g x k (ypos g x u.1 u.2) (ypos g x v.1 v.2)
    simp only [yd2_eq, yd1, ydot, Nat.cast_sum, mul_sum, ← sum_sub_distrib]; /-> ⊢ … = ∑ i ∈ range (yblk g x k 0), ysc g x u.1 u.2 * ysc g x v.1 v.2 * (↑(LD (yblk g x k 2 + ypos g x u.1 u.2 + i * yblk g x k 1) * LD (yblk g x k 2 + ypos g x v.1 v.2 + i * yblk g x k 1) + 10000000000000000) - 100000000 * ↑(LD (yblk g x k 2 + ypos g x u.1 u.2 + i * yblk g x k 1) + LD (yblk g x k 2 + ypos g x v.1 v.2 + i * yblk g x k 1))) -/ exact sum_congr rfl fun _ _ => by push_cast; ring
  refine pk_congr (PosKernel.sum (s := range 13) fun k _ => (posKernel_rank_one fun u : ℕ×ℕ => if lab t u.1 u.2 = k then 1 else 0).mul
    (PosKernel.sum (s := range 2) fun e _ => (y1 (2*t+e) k).comp fun u : ℕ×ℕ => (cp g u.1, cp g u.2))) fun u v => ?_
  --> u v : ℕ × ℕ
  --> ⊢ ∑ a ∈ range 13, ((if lab t u.1 u.2 = a then 1 else 0) * if lab t v.1 v.2 = a then 1 else 0) * ∑ a_1 ∈ range 2, Y1 g (2 * t + a_1) a (cp g u.1, cp g u.2).1 (cp g u.1, cp g u.2).2 (cp g v.1, cp g v.2).1 (cp g v.1, cp g v.2).2 = YY g t u.1 u.2 v.1 v.2
  rw [sum_eq_single_of_mem (lab t u.1 u.2) (by rw [mem_range, lab]; split_ifs <;> omega) fun k _ h => by simp [h.symm]]
  --> ⊢ ((if lab t u.1 u.2 = lab t u.1 u.2 then 1 else 0) * if lab t v.1 v.2 = lab t u.1 u.2 then 1 else 0) * ∑ a ∈ range 2, Y1 g (2 * t + a) (lab t u.1 u.2) (cp g u.1, cp g u.2).1 (cp g u.1, cp g u.2).2 (cp g v.1, cp g v.2).1 (cp g v.1, cp g v.2).2 = YY g t u.1 u.2 v.1 v.2
  simp [YY, eq_comm]
lemma YY_comm (g t p q r s) : YY g t p q r s = YY g t r s p q := (pk_Y g t).symm (p,q) (r,s)
lemma YY0 (g t p q r s) (h : if t<2 then p%7+s%7 ≠ r%7+q%7 else p%7+q%7 ≠ r%7+s%7) : YY g t p q r s = 0 := if_neg (by unfold lab; /-> ⊢ ¬(if t < 2 then p % 7 + (6 - q % 7) else p % 7 + q % 7) = if t < 2 then r % 7 + (6 - s % 7) else r % 7 + s % 7 -/ split_ifs at h ⊢ <;> omega)
lemma Z1_sw (g p q r s) : Z1 g q p r s = Z1 g p q s r := by unfold Z1; /-> ⊢ (Z0 g q p r s + Z0 g p q s r + Z0 g (bar q) (bar p) (bar r) (bar s) + Z0 g (bar p) (bar q) (bar s) (bar r)) / 2 = (Z0 g p q s r + Z0 g q p r s + Z0 g (bar p) (bar q) (bar s) (bar r) + Z0 g (bar q) (bar p) (bar r) (bar s)) / 2 -/ ring
lemma Z1_bar (g p q r s) : Z1 g (bar p) (bar q) (bar r) (bar s) = Z1 g p q r s := by simp only [Z1, bar_bar]; /-> ⊢ (Z0 g (bar p) (bar q) (bar r) (bar s) + Z0 g (bar q) (bar p) (bar s) (bar r) + Z0 g p q r s + Z0 g q p s r) / 2 = (Z0 g p q r s + Z0 g q p s r + Z0 g (bar p) (bar q) (bar r) (bar s) + Z0 g (bar q) (bar p) (bar s) (bar r)) / 2 -/ ring
lemma Z1_comm (g p q r s) : Z1 g p q r s = Z1 g r s p q := by
  have h p q r s : Z0 g p q r s+Z0 g q p s r = Z0 g r s p q+Z0 g s r q p := by
    by_cases h : p=r ∧ q=s
    --> h : p = r ∧ q = s
    · rw [h.1, h.2]
    --> h : ¬(p = r ∧ q = s)
    · simp only [Z0]; rw [if_neg h, if_neg (by omega), if_neg (by omega), if_neg (by omega)]; simp only [YY_comm g _ r _, YY_comm g _ s _]; /-> ⊢ YY g 0 p r s q - 2 * YY g 1 p s r q - YY g 1 p r s q + YY g 2 p q r s - 0 + (YY g 0 q s r p - 2 * YY g 1 q r s p - YY g 1 q s r p + YY g 2 q p s r - 0) = YY g 0 q s r p - 2 * YY g 1 p s r q - YY g 1 q s r p + YY g 2 p q r s - 0 + (YY g 0 p r s q - 2 * YY g 1 q r s p - YY g 1 p r s q + YY g 2 q p s r - 0) -/ ring
  unfold Z1; /-> ⊢ (Z0 g p q r s + Z0 g q p s r + Z0 g (bar p) (bar q) (bar r) (bar s) + Z0 g (bar q) (bar p) (bar s) (bar r)) / 2 = (Z0 g r s p q + Z0 g s r q p + Z0 g (bar r) (bar s) (bar p) (bar q) + Z0 g (bar s) (bar r) (bar q) (bar p)) / 2 -/ linarith [h p q r s, h (bar p) (bar q) (bar r) (bar s)]
lemma Z1_zero (g p q r s) (h : p%7+q%7 ≠ r%7+s%7) : Z1 g p q r s = 0 := by
  have z p q r s (h : p%7+q%7 ≠ r%7+s%7) : Z0 g p q r s = 0 := by rw [Z0, YY0, YY0, YY0, YY0, if_neg] <;> simp <;> omega
  rw [Z1, z, z, z, z] <;> simp [bar_mod] <;> omega
lemma Abr_zero (g p r) (h : p%7 ≠ r%7) : Abr g p r = 0 := by
  have z p r (h : p%7 ≠ r%7) : A0 g p r = 0 := by
    have a q : A1 g p r q = 0 := by rw [A1, YY0, YY0, YY0, YY0, YY0, YY0] <;> simp <;> omega
    rw [A0, YY0, YY0, if_neg, if_neg] <;> (try simp [a]) <;> omega
  rw [Abr, z, z] <;> simp [bar_mod] <;> omega
lemma Uc_sw (g p q r s) : Uc g q p r s = Uc g p q s r := if_ctx_congr (by omega) (fun h => by
  --> ⊢ RR g (dd (q % 7) (r % 7)) q r p s = RR g (dd (p % 7) (s % 7)) p s q r
  rw [show dd (q%7) (r%7) = dd (p%7) (s%7) by unfold dd; omega, RR, RR, E3, E3, max_comm, min_comm]) fun _ => rfl
lemma Uc_bar (g p q r s) : Uc g (bar p) (bar q) (bar r) (bar s) = Uc g p q r s := if_congr (by simp only [bar_mod]; omega) (by
  --> ⊢ RR g (dd (bar p % 7) (bar r % 7)) (bar p) (bar r) (bar q) (bar s) = RR g (dd (p % 7) (r % 7)) p r q s
  rw [show dd (bar p%7) (bar r%7) = dd (p%7) (r%7) by simp only [dd, bar_mod]; omega]; simp only [RR, rc, bar_am, bar_div]) rfl
def OS (g : ℕ) : Finset ℕ := ((range 7).sigma fun c => range (nm g (am c))).image fun x => 7*x.2+x.1
lemma c7 {c : ℕ} (h : c<7) (a) : (7*a+c)%7 = c ∧ (7*a+c)/7 = a := by omega
lemma mem_OS {g p} : p ∈ OS g ↔ Ok g p := by
  simp only [OS, mem_image, mem_sigma, mem_range, Ok]
  --> ⊢ (∃ a, (a.fst < 7 ∧ a.snd < nm g (am a.fst)) ∧ 7 * a.snd + a.fst = p) ↔ p / 7 < nm g (am (p % 7))
  exact ⟨by rintro ⟨x, ⟨a, b⟩, rfl⟩; rwa [(c7 a _).1, (c7 a _).2], fun h => ⟨⟨p%7, p/7⟩, ⟨m7 p, h⟩, Nat.div_add_mod ..⟩⟩
lemma sum_OS (g) (f : ℕ → ℝ) : ∑ p : OS g, f p = ∑ c ∈ range 7, ∑ a ∈ range (nm g (am c)), f (7*a+c) := by
  rw [sum_coe_sort, OS, sum_image, sum_sigma]
  --> ⊢ Set.InjOn (fun x => 7 * x.snd + x.fst) ↑((range 7).sigma fun c => range (nm g (am c)))
  rintro ⟨a, b⟩ h ⟨c, d⟩ k e; simp at h k e ⊢; /-> a b c d : ℕ;  e : 7 * b + a = 7 * d + c;  h : a < 7 ∧ b < nm g (am a);  k : c < 7 ∧ d < nm g (am c)  ⊢ a = c ∧ b = d -/ omega
lemma ok {g} (p : OS g) : Ok g p := mem_OS.1 p.2
def br {g} (p : OS g) : OS g := ⟨bar p, mem_OS.2 (ok p).bar⟩
lemma br_br {g} (p : OS g) : br (br p) = p := Subtype.ext (bar_bar _)
lemma Dom.mono {n U Z U' Z'} (h : Dom n U Z) (d : ℕ → ℕ) (e : ∀ i<n, ∀ j<n, U i j = U' i j+(if i=j then (d i:ℝ) else 0) ∧ Z i j = Z' i j) : Dom n U' Z' := fun b => by
  --> ⊢ ∃ c, quad n Z' b + quad n U' c ≤ 2 * ∑ i ∈ range n, c i * b i
  obtain ⟨c, h⟩ := h b
  --> c : ℕ → ℝ;  h : quad n Z b + quad n U c ≤ 2 * ∑ i ∈ range n, c i * b i
  refine ⟨c, le_trans (add_le_add ?_ ?_) h⟩ <;> refine sum_le_sum fun i hi => sum_le_sum fun j hj => ?_ <;> simp only [e i (mem_range.1 hi) j (mem_range.1 hj), le_refl]
  --> i : ℕ;  hi : i ∈ range n;  j : ℕ;  hj : j ∈ range n
  --> ⊢ c i * U' i j * c j ≤ c i * (U' i j + if i = j then ↑(d i) else 0) * c j
  split_ifs with h
  --> h : i = j  ⊢ c i * U' i j * c j ≤ c i * (U' i j + ↑(d i)) * c j
  · subst h; /-> h : quad n Z b + quad n U c ≤ 2 * ∑ i ∈ range n, c i * b i;  hj : i ∈ range n  ⊢ c i * U' i i * c i ≤ c i * (U' i i + ↑(d i)) * c i -/ linarith [mul_nonneg (sq_nonneg (c i)) (d i).cast_nonneg]
  --> h : ¬i = j  ⊢ c i * U' i j * c j ≤ c i * (U' i j + 0) * c j
  · simp
variable (F : Rad.Facts) (T : Tb.Facts) (L : Lo2.Facts) {g : ℕ} (hg : g<NG-1)
include L hg
lemma domk {k A} (hk : k<7) (hA : A<2) : Dom (npe g k) (UU g k A) (Z2 g k A) := by
  refine dom_of (by norm_num) (psd_congr (L.2.1 g hg k hk A hA) fun i _ j _ => congrArg (fun x => UU g k A i j-x-if i=j then 0.000000000001 else 0) ?_)
  --> i : ℕ;  x✝¹ : i < npe g k;  j : ℕ;  x✝ : j < npe g k
  --> ⊢ UZ g k A (max i j) (min i j) = ∑ k_1 ∈ range (npe g k), ∑ l ∈ range (npe g k), UU g k A i k_1 * Z2 g k A k_1 l * UU g k A j l
  rw [← tri (f := fun i j => ∑ a ∈ range (npe g k), ∑ l ∈ range (npe g k), UU g k A i a*Z2 g k A a l*UU g k A j l) i j]
  --> ⊢ UZ g k A (max i j) (min i j) = if min i j ≤ max i j then ∑ a ∈ range (npe g k), ∑ l ∈ range (npe g k), UU g k A (max i j) a * Z2 g k A a l * UU g k A (min i j) l else 0
  · simp only [UZ_eq, UZ_f, dUUZU_eq, ZU_eq, ZU_f, dZ2UU_eq, mul_sum, mul_assoc]
  --> ⊢ ∑ a ∈ range (npe g k), ∑ l ∈ range (npe g k), UU g k A j a * Z2 g k A a l * UU g k A i l = ∑ a ∈ range (npe g k), ∑ l ∈ range (npe g k), UU g k A i a * Z2 g k A a l * UU g k A j l
  · rw [sum_comm]; refine sum_congr rfl fun a _ => sum_congr rfl fun l _ => ?_
    --> a : ℕ;  x✝¹ : a ∈ range (npe g k);  l : ℕ;  x✝ : l ∈ range (npe g k)
    --> ⊢ UU g k A j l * Z2 g k A l a * UU g k A i a = UU g k A i a * Z2 g k A a l * UU g k A j l
    simp only [Z2_eq, Z2_f, max_comm l, min_comm l]; /-> ⊢ UU g k A j l * ZZ g k A (max a l) (min a l) * UU g k A i a = UU g k A i a * ZZ g k A (max a l) (min a l) * UU g k A j l -/ ring
lemma domall (b : OS g × OS g → ℝ) : ∃ c : OS g × OS g → ℝ, ∑ x, ∑ y, b x*Z1 g x.1 x.2 y.1 y.2*b y + ∑ x, ∑ y, c x*Uc g x.1 x.2 y.1 y.2*c y ≤ 2*∑ x, c x*b x := by
  refine dom_blocks (ι := OS g × OS g) (fun x => x.1.1%7+x.2.1%7) 13 (fun _ => by omega) Prod.swap (fun _ => rfl) (fun _ => add_comm ..) (fun x y => Uc g x.1 x.2 y.1 y.2) (fun x y => Z1 g x.1 x.2 y.1 y.2)
    (fun _ _ h => if_neg h) (fun _ _ h => Z1_zero _ _ _ _ _ h) (fun _ _ => Uc_sw ..) (fun _ _ => Z1_sw ..) (fun k hk => ?_) b
  --> k : ℕ;  hk : k < 13  ⊢ (long)
  wlog h6 : 6≤k generalizing k
  --> h6 : ¬6 ≤ k  ⊢ (long)
  · obtain ⟨n, e, w, a, b, c⟩ := this (12-k) (by omega) (by omega)
    --> n : ℕ;  e : ℕ → ↥(OS g) × ↥(OS g);  w : ℕ → ℝ;  a : ∀ i < n, ↑(e i).1 % 7 + ↑(e i).2 % 7 = 12 - k
    --> b : ∀ (x : ↥(OS g) × ↥(OS g)), ↑x.1 % 7 + ↑x.2 % 7 = 12 - k → ∑ i ∈ range n, w i * (dl (e i) x + dl (e i).swap x) = 1
    --> c : ∀ (s : ℝ), s = 1 ∨ s = -1 → Dom n (fun i j => Uc g ↑(e i).1 ↑(e i).2 ↑(e j).1 ↑(e j).2 + s * Uc g ↑(e i).1 ↑(e i).2 ↑(e j).swap.1 ↑(e j).swap.2) fun i j => w i * w j * (Z1 g ↑(e i).1 ↑(e i).2 ↑(e j).1 ↑(e j).2 + s * Z1 g ↑(e i).1 ↑(e i).2 ↑(e j).swap.1 ↑(e j).swap.2)
    --> ⊢ (long)
    have d (p q : OS g) : br p = q ↔ p = br q := Function.Involutive.eq_iff br_br
    refine ⟨n, fun i => (br (e i).1, br (e i).2), w, fun i hi => by have := a i hi; simp only [br, bar_mod]; omega, fun x hx => ?_, ?_⟩
    --> x : ↥(OS g) × ↥(OS g);  hx : ↑x.1 % 7 + ↑x.2 % 7 = k
    --> ⊢ ∑ i ∈ range n, w i * (dl ((fun i => (br (e i).1, br (e i).2)) i) x + dl ((fun i => (br (e i).1, br (e i).2)) i).swap x) = 1
    · simpa only [dl, Prod.ext_iff, d, Prod.swap] using b (br x.1, br x.2) (by simp only [br, bar_mod]; /-> ⊢ 6 - ↑x.1 % 7 + (6 - ↑x.2 % 7) = 12 - k -/ omega)
    · simpa only [br, Prod.swap, Uc_bar, Z1_bar] using c
  --> h6 : 6 ≤ k  ⊢ (long)
  obtain ⟨k, rfl⟩ := Nat.exists_eq_add_of_le' h6
  --> hk : k + 6 < 13;  h6 : 6 ≤ k + 6  ⊢ (long)
  obtain ⟨n0, a, c⟩ := L.1 g hg k (by omega)
  --> n0 : 0 < nm g 0
  --> a : ∀ i < npe g k, pe g k 0 i / 7 < nm g (am (pe g k 0 i % 7)) ∧ pe g k 1 i / 7 < nm g (am (pe g k 1 i % 7)) ∧ pe g k 0 i % 7 + pe g k 1 i % 7 = k + 6
  --> c : ∀ c < 7, ∀ a < nm g (am c), ∀ d < 7, ∀ b < nm g (am d), cov g k (7 * a + c) (7 * b + d) = 1
  --> ⊢ (long)
  have : Nonempty (OS g) := ⟨⟨3, mem_OS.2 n0⟩⟩
  have : ∀ i<npe g k, ∃ x : OS g × OS g, x.1.1 = pe g k 0 i ∧ x.2.1 = pe g k 1 i := fun i hi => ⟨(⟨_, mem_OS.2 (a i hi).1⟩, ⟨_, mem_OS.2 (a i hi).2.1⟩), rfl, rfl⟩
  choose! e he using this
  --> this : Nonempty ↥(OS g);  e : ℕ → ↥(OS g) × ↥(OS g)
  --> he : ∀ i < npe g k, ↑(e i).1 = pe g k 0 i ∧ ↑(e i).2 = pe g k 1 i  ⊢ (long)
  refine ⟨npe g k, e, fun i => pw g k i/2, fun i hi => by simp only [he i hi, (a i hi).2.2], fun x hx => ?_, fun s hs => ?_⟩
  --> x : ↥(OS g) × ↥(OS g);  hx : ↑x.1 % 7 + ↑x.2 % 7 = k + 6
  --> ⊢ ∑ i ∈ range (npe g k), (fun i => ↑(pw g k i) / 2) i * (dl (e i) x + dl (e i).swap x) = 1
  · have := c _ (m7 _) _ (ok x.1) _ (m7 _) _ (ok x.2)
    --> this : cov g k (7 * (↑x.1 / 7) + ↑x.1 % 7) (7 * (↑x.2 / 7) + ↑x.2 % 7) = 1
    simp only [Nat.div_add_mod] at this
    --> this : cov g k ↑x.1 ↑x.2 = 1
    have := congrArg (fun n : ℕ => (n:ℝ)/2) ((ite10 this).resolve_left (not_not.2 hx))
    --> this : ↑(∑ i ∈ range (npe g k), pw g k i * ((if pe g k 0 i = ↑x.1 ∧ pe g k 1 i = ↑x.2 then 1 else 0) + if pe g k 1 i = ↑x.1 ∧ pe g k 0 i = ↑x.2 then 1 else 0)) / 2 = ↑2 / 2
    refine Eq.trans ?_ (this.trans (by norm_num))
    --> ⊢ … = ↑(∑ i ∈ range (npe g k), pw g k i * ((if pe g k 0 i = ↑x.1 ∧ pe g k 1 i = ↑x.2 then 1 else 0) + if pe g k 1 i = ↑x.1 ∧ pe g k 0 i = ↑x.2 then 1 else 0)) / 2
    push_cast; rw [sum_div]; refine sum_congr rfl fun i hi => ?_
    --> i : ℕ;  hi : i ∈ range (npe g k)
    --> ⊢ ↑(pw g k i) / 2 * (dl (e i) x + dl (e i).swap x) = ↑(pw g k i) * … / 2
    simp only [dl, Prod.ext_iff, Subtype.ext_iff, Prod.swap, he i (mem_range.1 hi)]; /-> ⊢ ↑(pw g k i) / 2 * … = ↑(pw g k i) * ((if pe g k 0 i = ↑x.1 ∧ pe g k 1 i = ↑x.2 then 1 else 0) + if pe g k 1 i = ↑x.1 ∧ pe g k 0 i = ↑x.2 then 1 else 0) / 2 -/ ring
  --> s : ℝ;  hs : s = 1 ∨ s = -1
  --> ⊢ Dom (npe g k) (fun i j => Uc g ↑(e i).1 ↑(e i).2 ↑(e j).1 ↑(e j).2 + s * Uc g ↑(e i).1 ↑(e i).2 ↑(e j).swap.1 ↑(e j).swap.2) fun i j => (fun i => ↑(pw g k i) / 2) i * (fun i => ↑(pw g k i) / 2) j * (Z1 g ↑(e i).1 ↑(e i).2 ↑(e j).1 ↑(e j).2 + s * Z1 g ↑(e i).1 ↑(e i).2 ↑(e j).swap.1 ↑(e j).swap.2)
  obtain ⟨A, hA, rfl⟩ : ∃ A<2, s = sg A := hs.elim (fun h => ⟨0, by simp [sg, h]⟩) fun h => ⟨1, by simp [sg, h]⟩
  --> ⊢ Dom (npe g k) (fun i j => … + sg A * …) fun i j => … * (… + sg A * …)
  refine (domk L hg (k := k) (by omega) hA).mono (fun i => A*(2-pw g k i)) fun i hi j hj => ?_
  --> i : ℕ;  hi : i < npe g k;  j : ℕ;  hj : j < npe g k
  --> ⊢ (UU g k A i j = … + if i = j then ↑(A * (2 - pw g k i)) else 0) ∧ Z2 g k A i j = …
  simp only [Prod.swap, he i hi, he j hj]
  --> ⊢ (UU g k A i j = Uc g (pe g k 0 i) (pe g k 1 i) (pe g k 0 j) (pe g k 1 j) + sg A * Uc g (pe g k 0 i) (pe g k 1 i) (pe g k 1 j) (pe g k 0 j) + …) ∧ Z2 g k A i j = ↑(pw g k i) / 2 * (↑(pw g k j) / 2) * (Z1 g (pe g k 0 i) (pe g k 1 i) (pe g k 0 j) (pe g k 1 j) + sg A * Z1 g (pe g k 0 i) (pe g k 1 i) (pe g k 1 j) (pe g k 0 j))
  refine ⟨UU_eq .., ?_⟩
  --> ⊢ Z2 g k A i j = ↑(pw g k i) / 2 * (↑(pw g k j) / 2) * (Z1 g (pe g k 0 i) (pe g k 1 i) (pe g k 0 j) (pe g k 1 j) + sg A * Z1 g (pe g k 0 i) (pe g k 1 i) (pe g k 1 j) (pe g k 0 j))
  rw [Z2_eq, Z2_f, ZZ_eq]
  --> ⊢ ZZ_f g k A (max i j) (min i j) = …
  refine tri (f := fun i j => pw g k i/2*(pw g k j/2)*(Z1 g (pe g k 0 i) (pe g k 1 i) (pe g k 0 j) (pe g k 1 j)+sg A*Z1 g (pe g k 0 i) (pe g k 1 i) (pe g k 1 j) (pe g k 0 j))) i j ?_
  --> ⊢ ↑(pw g k j) / 2 * (↑(pw g k i) / 2) * (Z1 g (pe g k 0 j) (pe g k 1 j) (pe g k 0 i) (pe g k 1 i) + sg A * Z1 g (pe g k 0 j) (pe g k 1 j) (pe g k 1 i) (pe g k 0 i)) = …
  rw [Z1_comm, Z1_comm g (pe g k 0 j), Z1_sw g (pe g k 0 i)]; /-> ⊢ ↑(pw g k j) / 2 * (↑(pw g k i) / 2) * … = ↑(pw g k i) / 2 * (↑(pw g k j) / 2) * (Z1 g (pe g k 0 i) (pe g k 1 i) (pe g k 0 j) (pe g k 1 j) + sg A * Z1 g (pe g k 0 i) (pe g k 1 i) (pe g k 1 j) (pe g k 0 j)) -/ ring
include F T
lemma pair_le {u : Config 2 → ℝ} (hu : Rapid u) : d4 (fun p q r s : OS g => Z1 g p q r s)
    (Hd br fun p q r s => ov2 (fun p : OS g => (fo g p).1) u p q*ov2 (fun p : OS g => (fo g p).1) u r s) ≤ ∫ y, GS 10 ‖y 0-y 1‖*u y^2 := by
  let b (x : OS g × OS g) := ∫ y, Ph2 g x.1 x.2 y*u y
  obtain ⟨c, h⟩ := domall L hg b
  --> c : ↥(OS g) × ↥(OS g) → ℝ
  --> h : ∑ x, ∑ y, b x * Z1 g ↑x.1 ↑x.2 ↑y.1 ↑y.2 * b y + ∑ x, ∑ y, c x * Uc g ↑x.1 ↑x.2 ↑y.1 ↑y.2 * c y ≤ 2 * ∑ x, c x * b x
  have B : ∫ y, 2*((∑ x, c x*Ph2 g x.1 x.2 y)*u y) ≤ ∫ y, (GS 10 ‖y 0-y 1‖*u y^2+GS 11 ‖y 0-y 1‖*(∑ x, c x*Ph2 g x.1 x.2 y)^2) := by
    refine integral_mono_ae (by fun_prop) (by fun_prop) ?_
    --> ⊢ (fun y => …) ≤ᵐ[volume] fun y => …
    filter_upwards [ae_distinct] with y hy
    --> y : Config 2;  hy : ∀ (i j : Fin 2), i ≠ j → y i ≠ y j
    --> ⊢ 2 * ((∑ x, c x * Ph2 g (↑x.1) (↑x.2) y) * u y) ≤ GS 10 ‖y 0 - y 1‖ * u y ^ 2 + GS 11 ‖y 0 - y 1‖ * (∑ x, c x * Ph2 g (↑x.1) (↑x.2) y) ^ 2
    exact baz (GS_inv F (p := 5) (by omega) (norm_sub_pos_iff.2 (hy 0 1 (by simp)))) _ _
  rw [integral_add (by fun_prop) (by fun_prop), int_sq _ _ _ (by intros; fun_prop)] at B
  --> B : … ≤ (∫ (a : Config 2), GS 10 ‖a 0 - a 1‖ * u a ^ 2) + ∑ p, ∑ q, (c p * ∫ (y : Config 2), GS 11 ‖y 0 - y 1‖ * (Ph2 g (↑p.1) (↑p.2) y * Ph2 g (↑q.1) (↑q.2) y)) * c q
  simp only [sum_mul, mul_assoc (c _) (Ph2 ..)] at B
  --> B : ∫ (y : Config 2), 2 * ∑ x, c x * (Ph2 g (↑x.1) (↑x.2) y * u y) ≤ …
  rw [integral_const_mul, integral_finsetSum _ (by intros; fun_prop)] at B
  --> B : 2 * ∑ i, ∫ (a : Config 2), c i * (Ph2 g (↑i.1) (↑i.2) a * u a) ≤ …
  simp only [Uc_eq T (by omega : g<NG) (ok _) (ok _) (ok _) (ok _), show kl g = 11 from if_pos (by omega)] at h
  --> h : … + ∑ x, ∑ x_1, (c x * ∫ (y : Config 2), GS 11 ‖y 0 - y 1‖ * (Ph2 g (↑x.1) (↑x.2) y * Ph2 g (↑x_1.1) (↑x_1.2) y)) * c x_1 ≤ 2 * ∑ x, c x * b x
  simp only [integral_const_mul] at B
  --> B : 2 * ∑ x, c x * ∫ (a : Config 2), Ph2 g (↑x.1) (↑x.2) a * u a ≤ …
  have K : ∑ x, ∑ y, b x*Z1 g x.1 x.2 y.1 y.2*b y ≤ ∫ y, GS 10 ‖y 0-y 1‖*u y^2 := by simp only [b] at h ⊢; /-> h : (∑ x, ∑ x_1, (∫ (y : Config 2), Ph2 g (↑x.1) (↑x.2) y * u y) * Z1 g ↑x.1 ↑x.2 ↑x_1.1 ↑x_1.2 * ∫ (y : Config 2), Ph2 g (↑x_1.1) (↑x_1.2) y * u y) + … ≤ 2 * ∑ x, c x * ∫ (y : Config 2), Ph2 g (↑x.1) (↑x.2) y * u y  ⊢ ∑ x, ∑ x_1, (∫ (y : Config 2), Ph2 g (↑x.1) (↑x.2) y * u y) * Z1 g ↑x.1 ↑x.2 ↑x_1.1 ↑x_1.2 * ∫ (y : Config 2), Ph2 g (↑x_1.1) (↑x_1.2) y * u y ≤ … -/ linarith
  have e p q : b (p,q) = (ov2 (fun p : OS g => (fo g p).1) u p q+ov2 (fun p : OS g => (fo g p).1) u p (br q)+ov2 (fun p : OS g => (fo g p).1) u (br p) q-ov2 (fun p : OS g => (fo g p).1) u (br p) (br q))/2 := by
    have I (p q : ℕ) : Integrable fun y : Config 2 => (fo g p).1 (y 0)*(fo g q).1 (y 1)*u y := by have := TS_trial (fo g p); have := TS_trial (fo g q); /-> this✝ : Trial ↑(fo g p);  this : Trial ↑(fo g q) -/ fun_prop
    simp only [b, Ph2_eq, ov2, br, div_mul_eq_mul_div, add_mul, sub_mul, integral_div]
    rw [integral_sub (((I _ _).fun_add (I _ _)).fun_add (I _ _)) (I _ _), integral_add ((I _ _).fun_add (I _ _)) (I _ _), integral_add (I _ _) (I _ _)]
  clear_value b; generalize ov2 (fun p : OS g => (fo g p).1) u = o at e ⊢
  --> o : ↥(OS g) → ↥(OS g) → ℝ
  --> e : ∀ (p q : ↥(OS g)), b (p, q) = (o p q + o p (br q) + o (br p) q - o (br p) (br q)) / 2
  --> ⊢ d4 (fun p q r s => Z1 g ↑p ↑q ↑r ↑s) (Hd br fun p q r s => o p q * o r s) ≤ …
  have i : Function.Bijective fun x : OS g × OS g => (br x.1, br x.2) := Function.Involutive.bijective fun x => by simp [br_br]
  have K' : ∑ x : OS g × OS g, ∑ y : OS g × OS g, b (br x.1, br x.2)*Z1 g x.1 x.2 y.1 y.2*b (br y.1, br y.2) ≤ _ :=
    le_of_eq_of_le (Fintype.sum_bijective _ i _ _ fun x => Fintype.sum_bijective _ i _ _ fun y => by simp only [br, Z1_bar]) K
  --> K' : ∑ x, ∑ y, b (br x.1, br x.2) * Z1 g ↑x.1 ↑x.2 ↑y.1 ↑y.2 * b (br y.1, br y.2) ≤ ∫ (y : Config 2), GS 10 ‖y 0 - y 1‖ * u y ^ 2
  refine le_of_eq_of_le ?_ ((div_le_div_of_nonneg_right (add_le_add K K') zero_le_two).trans_eq (add_self_div_two _))
  --> ⊢ … = (∑ x, ∑ y, b x * Z1 g ↑x.1 ↑x.2 ↑y.1 ↑y.2 * b y + ∑ x, ∑ y, b (br x.1, br x.2) * Z1 g ↑x.1 ↑x.2 ↑y.1 ↑y.2 * b (br y.1, br y.2)) / 2
  simp only [d4, Fintype.sum_prod_type, ← sum_add_distrib, sum_div]
  --> ⊢ ∑ x, ∑ x_1, ∑ x_2, ∑ x_3, Z1 g ↑x ↑x_1 ↑x_2 ↑x_3 * Hd br (fun p q r s => o p q * o r s) x x_1 x_2 x_3 = ∑ x, ∑ x_1, ∑ x_2, ∑ i, (b (x, x_1) * Z1 g ↑x ↑x_1 ↑x_2 ↑i * b (x_2, i) + b (br x, br x_1) * Z1 g ↑x ↑x_1 ↑x_2 ↑i * b (br x_2, br i)) / 2
  iterate 4 refine sum_congr rfl fun _ _ => ?_
  --> x✝⁷ : ↥(OS g);  x✝⁶ : x✝⁷ ∈ univ;  x✝⁵ : ↥(OS g);  x✝⁴ : x✝⁵ ∈ univ;  x✝³ : ↥(OS g);  x✝² : x✝³ ∈ univ
  --> x✝¹ : ↥(OS g);  x✝ : x✝¹ ∈ univ
  --> ⊢ Z1 g ↑x✝⁷ ↑x✝⁵ ↑x✝³ ↑x✝¹ * Hd br (fun p q r s => o p q * o r s) x✝⁷ x✝⁵ x✝³ x✝¹ = (b (x✝⁷, x✝⁵) * Z1 g ↑x✝⁷ ↑x✝⁵ ↑x✝³ ↑x✝¹ * b (x✝³, x✝¹) + b (br x✝⁷, br x✝⁵) * Z1 g ↑x✝⁷ ↑x✝⁵ ↑x✝³ ↑x✝¹ * b (br x✝³, br x✝¹)) / 2
  simp only [Hd, e, br_br]; ring
lemma cert_of {V} (h1 : ∀ f : TS, ∑ c ∈ range 7, quad (nm g (am c)) (Am g (am c)) (fun a => PF 15 0 (orb g c a) f) ≤ q1 V f) : Cert V (cc0 g) := by
  intro ψ S j hj j1 c
  --> ψ : Config 12 → ℝ;  S : St ψ;  j : Space → ℝ;  hj : Tempered j;  j1 : ∀ (x : Space), j x ^ 2 ≤ 1
  --> c : Space
  --> ⊢ ∃ Q R, (∀ (i : Fin 12), (Slice.one i).Lifts ψ Q (R i)) ∧ (∀ (u : Space → ℝ), Test u → Q u ≤ q1 V fun x => j (x + c) * u (x + c)) ∧ -cc0 g ≤ ∑ i, R i + ∑ i, ∑ k < i, ∫ (x : Config 12), j (x i) ^ 2 * j (x k) ^ 2 * GS 10 ‖x i - x k‖ * ψ x ^ 2
  have Tψ := S.t
  --> Tψ : Test ψ
  let f (p : OS g) (x : Space) := j x*(fo g p).1 (x-c)
  have t p := TS_trial (fo g p)
  --> t : ∀ (p : ℕ), Trial ↑(fo g p)
  have Tf p : Trial (f p) := ((t p).comp (by fun_prop)).tempered_mul hj
  refine ⟨fun u => ∑ p : OS g, ∑ r : OS g, Abr g p r*((∫ y, f p y*u y)*∫ y, f r y*u y), fun i => ∑ p : OS g, ∑ r : OS g, Abr g p r*(Slice.one i).rdm ψ (f p) (f r),
    fun i => .sum _ fun p _ => .sum _ fun r _ => ((Slice.one i).lifts_overlaps Tψ.rapid (Tf p).weight (Tf r).weight).const_mul _, fun u hu => ?_, ?_⟩
  --> u : Space → ℝ;  hu : Test u
  --> ⊢ (fun u => ∑ p, ∑ r, Abr g ↑p ↑r * ((∫ (y : Space), f p y * u y) * ∫ (y : Space), f r y * u y)) u ≤ q1 V fun x => j (x + c) * u (x + c)
  · let v : TS := ⟨fun x => j (x+c)*u (x+c), (hu.trial.tempered_mul hj).comp (A := (·+c)) (by fun_prop)⟩
    have e p : ∫ y, f p y*u y = PF 15 0 (fo g p) v := by
      rw [S_eq F, ← integral_add_right_eq_self _ c]; congr 1; ext x; simp only [f, v, add_sub_cancel_right]; /-> x : Space  ⊢ j (x + c) * ↑(fo g ↑p) x * u (x + c) = ↑(fo g ↑p) x * (j (x + c) * u (x + c)) -/ ring
    refine le_of_eq_of_le ?_ (h1 v)
    --> ⊢ … = ∑ c ∈ range 7, quad (nm g (am c)) (Am g (am c)) fun a => ((PF 15 0) (orb g c a)) v
    simp only [e]; clear_value v
    --> ⊢ ∑ x, ∑ x_1, Abr g ↑x ↑x_1 * (((PF 15 0) (fo g ↑x)) v * ((PF 15 0) (fo g ↑x_1)) v) = …
    rw [sum_OS g fun p => ∑ r : OS g, Abr g p r*(PF 15 0 (fo g p) v*PF 15 0 (fo g r) v)]
    --> ⊢ ∑ c ∈ range 7, ∑ a ∈ range (nm g (am c)), ∑ r, Abr g (7 * a + c) ↑r * (((PF 15 0) (fo g (7 * a + c))) v * ((PF 15 0) (fo g ↑r)) v) = …
    refine sum_congr rfl fun c hc => sum_congr rfl fun a _ => ?_
    --> c : ℕ;  hc : c ∈ range 7;  a : ℕ;  x✝ : a ∈ range (nm g (am c))
    --> ⊢ … = ∑ j ∈ range (nm g (am c)), (fun a => ((PF 15 0) (orb g c a)) v) a * Am g (am c) a j * (fun a => ((PF 15 0) (orb g c a)) v) j
    have h7 := mem_range.1 hc
    --> h7 : c < 7
    rw [sum_OS g fun r => Abr g _ r*(_*PF 15 0 (fo g r) v), sum_eq_single_of_mem c hc fun d hd n => sum_eq_zero fun b _ => by rw [Abr_zero _ _ _ (by simp at hd; omega), zero_mul]]
    --> ⊢ ∑ x ∈ range (nm g (am c)), Abr g (7 * a + c) (7 * x + c) * (((PF 15 0) (fo g (7 * a + c))) v * ((PF 15 0) (fo g (7 * x + c))) v) = …
    refine sum_congr rfl fun b _ => ?_
    --> b : ℕ;  x✝ : b ∈ range (nm g (am c))
    --> ⊢ Abr g (7 * a + c) (7 * b + c) * (((PF 15 0) (fo g (7 * a + c))) v * ((PF 15 0) (fo g (7 * b + c))) v) = … * Am g (am c) a b * … b
    have : Am g (am c) a b = Abr g (7*a+c) (7*b+c) := by
      rcases le_total 3 c with h | h
      --> h : 3 ≤ c
      · rw [Am, show 3+am c = c by unfold am dd; /-> ⊢ 3 + (c - 3 + (3 - c)) = c -/ omega]
      --> h : c ≤ 3
      · have e a : 7*a+(3+am c) = bar (7*a+c) := by unfold am dd bar; /-> ⊢ 7 * a + (3 + (c - 3 + (3 - c))) = 7 * ((7 * a + c) / 7) + (6 - (7 * a + c) % 7) -/ omega
        simp only [Am, e, Abr, bar_bar]; /-> ⊢ (A0 g (bar (7 * a + c)) (bar (7 * b + c)) + A0 g (7 * a + c) (7 * b + c)) / 2 = (A0 g (7 * a + c) (7 * b + c) + A0 g (bar (7 * a + c)) (bar (7 * b + c))) / 2 -/ ring
    simp only [fo, c7 h7, this]; /-> ⊢ Abr g (7 * a + c) (7 * b + c) * (((PF 15 0) (orb g c a)) v * ((PF 15 0) (orb g c b)) v) = ((PF 15 0) (orb g c a)) v * Abr g (7 * a + c) (7 * b + c) * ((PF 15 0) (orb g c b)) v -/ ring
  --> ⊢ -cc0 g ≤ ∑ i, (fun i => ∑ p, ∑ r, Abr g ↑p ↑r * (Slice.one i).rdm ψ (f p) (f r)) i + …
  have R := (rep_state' Tψ S.p S.n (fun p => (Tf p).rapid) fun x => by
    --> x : ↥(OS g) → ℝ  ⊢ ∫ (y : Space), (∑ p, x p * f p y) ^ 2 ≤ ∑ p, x p ^ 2
    have a := int_sq (fun p : OS g => (fo g p).1) (fun _ => 1) x (fun p q => (((t p).mul_tempered (t q).tempered).const_mul 1).integrable)
    --> a : ∫ (y : Space), 1 * (∑ p, x p * ↑(fo g ↑p) y) ^ 2 = ∑ p, ∑ q, (x p * ∫ (y : Space), 1 * (↑(fo g ↑p) y * ↑(fo g ↑q) y)) * x q
    simp only [one_mul, fo_orth T (by omega : g<NG) F (ok _) (ok _), ← Subtype.ext_iff] at a
    --> a : ∫ (y : Space), (∑ p, x p * ↑(fo g ↑p) y) ^ 2 = ∑ x_1, ∑ x_2, (x x_1 * if x_1 = x_2 then 1 else 0) * x x_2
    refine le_trans ?_ (a.trans (by simp [sq])).le
    --> ⊢ ∫ (y : Space), (∑ p, x p * f p y) ^ 2 ≤ ∫ (y : Space), (∑ p, x p * ↑(fo g ↑p) y) ^ 2
    rw [← integral_add_right_eq_self _ c]
    --> ⊢ ∫ (x_1 : Space), (∑ p, x p * f p (x_1 + c)) ^ 2 ∂volume ≤ ∫ (y : Space), (∑ p, x p * ↑(fo g ↑p) y) ^ 2
    have : Trial fun y => ∑ p, x p*(fo g p).1 y := Trial.sum _ fun p _ => (t p).const_mul _
    refine integral_mono_of_nonneg (.of_forall fun _ => sq_nonneg _) (this.pow 2).integrable (.of_forall fun y => ?_)
    --> y : Space
    --> ⊢ (fun x_1 => (∑ p, x p * f p (x_1 + c)) ^ 2) y ≤ (fun y => (∑ p, x p * ↑(fo g ↑p) y) ^ 2) y
    simp only [f, add_sub_cancel_right, mul_left_comm _ (j _), ← mul_sum, mul_pow]; exact mul_le_of_le_one_left (sq_nonneg _) (j1 _)).har br_br
  --> R : Rep (fun p q => (rd1 ψ (f p) (f q) + rd1 ψ (f (br p)) (f (br q))) / 2) (Hd br (rd2 ψ f))
  have P := lift_pair Tψ S.p (fun p => (Tf p).rapid) br (fun p q r s : OS g => Z1 g p q r s) (w := fun y => j (y 0)^2*j (y 1)^2*GS 10 ‖y 0-y 1‖) (by fun_prop) fun u hu => by
    --> u : Config 2 → ℝ;  hu : Test u
    --> ⊢ d4 (fun p q r s => Z1 g ↑p ↑q ↑r ↑s) (Hd br fun p q r s => ov2 f u p q * ov2 f u r s) ≤ ∫ (y : Config 2), j (y 0) ^ 2 * j (y 1) ^ 2 * GS 10 ‖y 0 - y 1‖ * u y ^ 2
    have : Trial fun y : Config 2 => j (y 0)*j (y 1)*u y := by fun_prop
    have h := pair_le F T L hg (this.comp (A := (·+fun _ => c)) (by fun_prop)).rapid
    --> h : d4 (fun p q r s => Z1 g ↑p ↑q ↑r ↑s) (Hd br fun p q r s => ov2 (fun p => ↑(fo g ↑p)) (fun x => j ((x + fun x => c) 0) * j ((x + fun x => c) 1) * u (x + fun x => c)) p q * ov2 (fun p => ↑(fo g ↑p)) (fun x => j ((x + fun x => c) 0) * j ((x + fun x => c) 1) * u (x + fun x => c)) r s) ≤ ∫ (y : Config 2), GS 10 ‖y 0 - y 1‖ * (j ((y + fun x => c) 0) * j ((y + fun x => c) 1) * u (y + fun x => c)) ^ 2
    convert h using 1
    --> ⊢ … = d4 (fun p q r s => Z1 g ↑p ↑q ↑r ↑s) (Hd br fun p q r s => ov2 (fun p => ↑(fo g ↑p)) (fun x => j ((x + fun x => c) 0) * j ((x + fun x => c) 1) * u (x + fun x => c)) p q * ov2 (fun p => ↑(fo g ↑p)) (fun x => j ((x + fun x => c) 0) * j ((x + fun x => c) 1) * u (x + fun x => c)) r s)
    · congr; ext p q r s; /-> p q r s : ↥(OS g)  ⊢ ov2 f u p q * ov2 f u r s = … -/ congr 1 <;> (unfold ov2; rw [← integral_add_right_eq_self _ fun _ : Fin 2 => c]; congr 1; ext y; simp only [f, Pi.add_apply, add_sub_cancel_right]; ring)
    --> ⊢ … = ∫ (y : Config 2), GS 10 ‖y 0 - y 1‖ * (j ((y + fun x => c) 0) * j ((y + fun x => c) 1) * u (y + fun x => c)) ^ 2
    · rw [← integral_add_right_eq_self _ fun _ : Fin 2 => c]; congr 1; ext y; simp only [Pi.add_apply, add_sub_add_right_eq_sub]; /-> y : Fin 2 → Space  ⊢ j (y 0 + c) ^ 2 * j (y 1 + c) ^ 2 * GS 10 ‖y 0 - y 1‖ * u (y + fun x => c) ^ 2 = GS 10 ‖y 0 - y 1‖ * (j (y 0 + c) * j (y 1 + c) * u (y + fun x => c)) ^ 2 -/ ring
  --> P : d4 (fun p q r s => Z1 g ↑p ↑q ↑r ↑s) (Hd br (rd2 ψ f)) ≤ ∑ i, ∑ j_1 < i, ((∫ (x : Config 12), j (![x i, x j_1] 0) ^ 2 * j (![x i, x j_1] 1) ^ 2 * GS 10 ‖![x i, x j_1] 0 - ![x i, x j_1] 1‖ * ψ x ^ 2) + ∫ (x : Config 12), j (![x j_1, x i] 0) ^ 2 * j (![x j_1, x i] 1) ^ 2 * GS 10 ‖![x j_1, x i] 0 - ![x j_1, x i] 1‖ * ψ x ^ 2)
  clear_value f
  rw [show (fun p q r s : OS g => Z1 g p q r s) = Zs br fun p q r s => Z0 g p q r s from rfl, d4_Zs br_br _ _ R.S (by intros; simp only [Hd, br_br]; ring)] at P
  --> P : 2 * d4 (fun p q r s => Z0 g ↑p ↑q ↑r ↑s) (Hd br (rd2 ψ f)) ≤ …
  have sy (i k : Fin 12) : ∫ x, j (x k)^2*j (x i)^2*GS 10 ‖x k-x i‖*ψ x^2 = ∫ x, j (x i)^2*j (x k)^2*GS 10 ‖x i-x k‖*ψ x^2 := by congr 1; ext x; rw [norm_sub_rev]; /-> x : Config 12  ⊢ j (x k) ^ 2 * j (x i) ^ 2 * GS 10 ‖x i - x k‖ * ψ x ^ 2 = … -/ ring
  simp only [Matrix.cons_val_zero, Matrix.cons_val_one, sum_add_distrib] at P
  --> P : … ≤ (∑ x, ∑ x_1 < x, ∫ (x_2 : Config 12), j (x_2 x) ^ 2 * j (x_2 x_1) ^ 2 * GS 10 ‖x_2 x - x_2 x_1‖ * ψ x_2 ^ 2) + ∑ x, ∑ x_1 < x, ∫ (x_2 : Config 12), j (x_2 x_1) ^ 2 * j (x_2 x) ^ 2 * GS 10 ‖x_2 x_1 - x_2 x‖ * ψ x_2 ^ 2
  rw [sum_congr rfl fun i _ => sum_congr (s₁ := Iio i) rfl fun k _ => sy i k] at P
  --> P : … ≤ … + ∑ i, ∑ k < i, ∫ (x : Config 12), j (x i) ^ 2 * j (x k) ^ 2 * GS 10 ‖x i - x k‖ * ψ x ^ 2
  have O := R.sos ((pk_Y g 0).comp fun x : Option (OS g × OS g) => x.elim (280,280) fun x => (x.1.1,x.2.1)) ((pk_Y g 1).comp fun x : OS g × OS g => (x.1.1,x.2.1))
    ((pk_Y g 2).comp fun x : OS g × OS g => (x.1.1,x.2.1)) ((pk_Y g 3).comp fun x : OS g => (x.1,3)) (C := fun p => |Cd g p|) fun _ => abs_nonneg _
  have N := mul_le_mul_of_nonneg_left R.N (abs_nonneg (nuu g))
  --> N : |nuu g| * ∑ p, (rd1 ψ (f p) (f p) + rd1 ψ (f (br p)) (f (br p))) / 2 ≤ |nuu g| * 12
  have E : ∑ i, ∑ p : OS g, ∑ r : OS g, Abr g p r*(Slice.one i).rdm ψ (f p) (f r) = ∑ p : OS g, ∑ r : OS g, A0 g p r*((rd1 ψ (f p) (f r)+rd1 ψ (f (br p)) (f (br r)))/2) := by
    have i := Function.Involutive.bijective (br_br (g := g))
    --> i : Function.Bijective br
    have : ∑ p : OS g, ∑ r : OS g, A0 g p r*rd1 ψ (f (br p)) (f (br r)) = ∑ p : OS g, ∑ r : OS g, A0 g (bar p) (bar r)*rd1 ψ (f p) (f r) :=
      Fintype.sum_bijective _ i _ _ fun x => Fintype.sum_bijective _ i _ _ fun y => by simp only [br, bar_bar]
    simp only [← mul_div_assoc, mul_add, ← sum_div, sum_add_distrib, this]
    --> ⊢ … = (∑ x, ∑ x_1, A0 g ↑x ↑x_1 * rd1 ψ (f x) (f x_1) + ∑ p, ∑ r, A0 g (bar ↑p) (bar ↑r) * rd1 ψ (f p) (f r)) / 2
    simp only [← sum_add_distrib, sum_div]
    --> ⊢ … = ∑ x, ∑ i, (A0 g ↑x ↑i * rd1 ψ (f x) (f i) + A0 g (bar ↑x) (bar ↑i) * rd1 ψ (f x) (f i)) / 2
    rw [sum_comm]; refine sum_congr rfl fun p _ => ?_
    --> p : ↥(OS g);  x✝ : p ∈ univ
    --> ⊢ ∑ x, ∑ r, Abr g ↑p ↑r * (Slice.one x).rdm ψ (f p) (f r) = ∑ i, (A0 g ↑p ↑i * rd1 ψ (f p) (f i) + A0 g (bar ↑p) (bar ↑i) * rd1 ψ (f p) (f i)) / 2
    rw [sum_comm]; refine sum_congr rfl fun r _ => ?_
    --> r : ↥(OS g);  x✝ : r ∈ univ
    --> ⊢ ∑ x, … = (A0 g ↑p ↑r * rd1 ψ (f p) (f r) + A0 g (bar ↑p) (bar ↑r) * rd1 ψ (f p) (f r)) / 2
    rw [← mul_sum, sum_by_spin 6]; simp [Abr, rd1, spinRdm₁]; /-> ⊢ (A0 g ↑p ↑r + A0 g (bar ↑p) (bar ↑r)) / 2 * ∑ x ∈ range 2, ∑ x with spin 6 x = x, rdm₁ ψ x (f p) (f r) = (A0 g ↑p ↑r * ∑ x ∈ range 2, ∑ x with spin 6 x = x, rdm₁ ψ x (f p) (f r) + A0 g (bar ↑p) (bar ↑r) * ∑ x ∈ range 2, ∑ x with spin 6 x = x, rdm₁ ψ x (f p) (f r)) / 2 -/ ring
  rw [E]
  --> ⊢ -cc0 g ≤ ∑ p, ∑ r, A0 g ↑p ↑r * ((rd1 ψ (f p) (f r) + rd1 ψ (f (br p)) (f (br r))) / 2) + …
  simp only [cc0, ← sum_OS g (c1 g)]; simp only [c1, ← sum_OS g (c2 g _), A0, ← sum_OS g (A1 g _ _)]
  --> ⊢ -(YY g 0 280 280 280 280 + ∑ p, (2 * YY g 3 (↑p) 3 (↑p) 3 + ∑ p_1, c2 g ↑p ↑p_1) + 12 * |nuu g|) ≤ ∑ x, ∑ x_1, ((∑ p, A1 g ↑x ↑x_1 ↑p + 2 * YY g 0 (↑x) (↑x_1) 280 280 - YY g 3 (↑x) 3 (↑x_1) 3 + if ↑x = ↑x_1 then 11 * |Cd g ↑x| else 0) - if ↑x = ↑x_1 then |nuu g| else 0) * ((rd1 ψ (f x) (f x_1) + rd1 ψ (f (br x)) (f (br x_1))) / 2) + …
  simp only [A1, c2, sub_mul _ (ite _ _ _), sum_sub_distrib (g := fun _ => ite _ _ _*_)]
  simp only [Z0, ← Subtype.ext_iff] at P
  --> P : 2 * d4 (fun p q r s => YY g 0 ↑p ↑r ↑s ↑q - 2 * YY g 1 ↑p ↑s ↑r ↑q - YY g 1 ↑p ↑r ↑s ↑q + YY g 2 ↑p ↑q ↑r ↑s - if p = r ∧ q = s then |Cd g ↑p| else 0) (Hd br (rd2 ψ f)) ≤ … + ∑ x, ∑ x_1 < x, ∫ (x_2 : Config 12), j (x_2 x) ^ 2 * j (x_2 x_1) ^ 2 * GS 10 ‖x_2 x - x_2 x_1‖ * ψ x_2 ^ 2
  --> ⊢ (long)
  simp only [Option.elim] at O
  simp only [← Subtype.ext_iff, ite_mul, zero_mul, sum_ite_eq, mem_univ, if_true, sum_sub_distrib (g := fun _ => |nuu g| * _), ← mul_sum _ _ |nuu g|]
  clear E sy R h1; generalize rd1 ψ = γ at *; generalize Hd br (rd2 ψ f) = D at *
  --> γ : (Space → ℝ) → (Space → ℝ) → ℝ
  --> N : |nuu g| * ∑ p, (γ (f p) (f p) + γ (f (br p)) (f (br p))) / 2 ≤ |nuu g| * 12;  D : T4 ↥(OS g)
  --> P : 2 * d4 … D ≤ …  ⊢ (long)
  simp only [sum_sub_distrib, sum_ite_eq, mem_univ, if_true, ← mul_sum _ _ |nuu g|] at O ⊢
  linarith

-- Left out here: 10 repetitive declarations (Facts, MOM_eq, SV_eq, …, Pm_eq).
end B
namespace B
open QM Finset Numerics Real
def sv (g c A v : ℕ) := sp g (bl g) c (ne g (am c)) (SV g (am c) A v)
def kv (g c A v : ℕ) := sp g (bl g) c (nd g (am c)) (KV g (am c) A v)
def dv (g c A v : ℕ) := sp g (bl g) c (nd g (am c)) (DV g (am c) A v)
lemma sp_sum (g l c n N) (x : ℕ → ℝ) (y : ℕ → ℕ → ℝ) : sp g l c n (fun j => ∑ a ∈ range N, x a*y a j) = ∑ a ∈ range N, x a • sp g l c n (y a) := by
  simp only [sp, sum_smul, smul_sum, mul_smul]; /-> ⊢ ∑ x_1 ∈ range n, ∑ x_2 ∈ range N, x x_2 • y x_2 x_1 • bs (mz c) (MO g l x_1) = ∑ a ∈ range N, ∑ x_1 ∈ range n, x a • y a x_1 • bs (mz c) (MO g l x_1) -/ exact sum_comm
lemma sp_scat (g l c n N) (x : ℕ → ℝ) (e : ℕ → ℕ) (h : ∀ i<N, e i<n) : sp g l c n (fun j => ∑ i ∈ range N, if e i = j then x i else 0) = ∑ i ∈ range N, x i • bs (mz c) (MO g l (e i)) := by
  simp only [sp, sum_smul]; rw [sum_comm]; /-> ⊢ ∑ y ∈ range N, ∑ x_1 ∈ range n, (if e y = x_1 then x y else 0) • bs (mz c) (MO g l x_1) = … -/ exact sum_congr rfl fun i hi => by simp [h i (mem_range.1 hi)]
lemma sum_lt {n N : ℕ} (h : n≤N) (f : ℕ → ℝ) : ∑ i ∈ range N, (if i<n then f i else 0) = ∑ i ∈ range n, f i := by
  rw [← sum_filter]; congr 1; ext i; simp; omega
variable (F : Rad.Facts) (L : Lo1.Facts) {g : ℕ} (hg : g<NG-1)
include L hg
lemma PF_sp {c} (hc : c<7) (w A) {n n'} (h : n ≤ nd g (am c)) (h' : n' ≤ nd g (am c)) (x y : ℕ → ℝ) :
    PF (ls g w A) (zz g A) (sp g (bl g) c n x) (sp g (bl g) c n' y) = ∑ j ∈ range n', (∑ i ∈ range n, x i*MM g w A (am c) i j)*y j := by
  rw [sp, sp, bil, sum_comm]; simp only [sum_mul]; refine sum_congr rfl fun j hj => sum_congr rfl fun i hi => ?_
  --> j : ℕ;  hj : j ∈ range n';  i : ℕ;  hi : i ∈ range n
  --> ⊢ x i * ((PF (ls g w A) (zz g A)) (bs (mz c) (MO g (bl g) i))) (bs (mz c) (MO g (bl g) j)) * y j = x i * MM g w A (am c) i j * y j
  rw [mem_range] at hi hj
  --> hj : j < n';  hi : i < n
  rw [PF_bs _ _ _ _ (MO_pos _ _ _) (MO_pos _ _ _), if_pos rfl, mz_abs, ← isp_eq ((L.1 g hg _ (am_lt hc)).2.1 i (by omega) j (by omega)), MM, MOM_eq]; /-> ⊢ x i * MLu (ls g w A) (zz g A) (MO g (bl g + 1) (ps (bl g) (am c) i j)) * y j = x i * MOM_f g w A 0 (ps (bl g) (am c) i j) * y j -/ rfl
include F
lemma KF_sv {c} (hc : c<7) (A v f) : KF (pot g A) (sv g c A v) f = PF 15 0 (kv g c A v) f := by
  have h := (L.1 g hg _ (am_lt hc)).2.2.1
  --> h : ∀ i < ne g (am c), ∀ s < 7, Numerics.lp (bl g) s i < nd g (am c) ∧ ms (bl g) i = ms (bl g) (Numerics.lp (bl g) s i) ∧ same (bl g) (Numerics.lp (bl g) s i) (fA (bl g) i) (mo (bl g) 1 i) (shn s (mn (bl g) i)) (shk s (Numerics.mk (bl g) i)) = 1
  have e : KV g (am c) A v = fun j => ∑ u ∈ range (ne g (am c)), SV g (am c) A v u*∑ s ∈ range 7, if lp (bl g) s u = j then lw g (am c) A s u else 0 := by
    ext j; rw [KV_eq]; refine sum_congr rfl fun u hu => ite_eq_left_iff.2 fun n => ?_
    --> j u : ℕ;  hu : u ∈ range (ne g (am c));  n : ¬ms (bl g) u = ms (bl g) j
    --> ⊢ 0 = SV g (am c) A v u * ∑ s ∈ range 7, if Numerics.lp (bl g) s u = j then lw g (am c) A s u else 0
    rw [sum_eq_zero fun s hs => if_neg (by rintro rfl; exact n (h u (mem_range.1 hu) s (mem_range.1 hs)).2.1), mul_zero]
  rw [kv, e, sp_sum, sv, sp, lin, lin]; refine sum_congr rfl fun i hi => congrArg _ ?_
  --> i : ℕ;  hi : i ∈ range (ne g (am c))
  --> ⊢ ((KF (pot g A)) (bs (mz c) (MO g (bl g) i))) f = ((PF 15 0) (sp g (bl g) c (nd g (am c)) fun j => ∑ s ∈ range 7, if Numerics.lp (bl g) s i = j then lw g (am c) A s i else 0)) f
  have h := h i (mem_range.1 hi)
  --> h : ∀ s < 7, Numerics.lp (bl g) s i < nd g (am c) ∧ ms (bl g) i = ms (bl g) (Numerics.lp (bl g) s i) ∧ same (bl g) (Numerics.lp (bl g) s i) (fA (bl g) i) (mo (bl g) 1 i) (shn s (mn (bl g) i)) (shk s (Numerics.mk (bl g) i)) = 1
  rw [sp_scat _ _ _ _ _ _ _ fun s hs => (h s hs).1, KF_eq, TF_bs F _ (MO_pos _ _ _), lin, lin, mz_abs]
  --> ⊢ th (pot g A) * ∑ i_1 ∈ range 7, lc i_1 (am c) (MO g (bl g) i).a (MO g (bl g) i).b (MO g (bl g) i).n (MO g (bl g) i).k * ((PF 15 0) (bs (mz c) (shf i_1 (MO g (bl g) i)))) f + ka (pot g A) * ((PF 15 0) (bs (mz c) (MO g (bl g) i))) f = ∑ i_1 ∈ range 7, lw g (am c) A i_1 i * ((PF 15 0) (bs (mz c) (MO g (bl g) (Numerics.lp (bl g) i_1 i)))) f
  trans ∑ s ∈ range 7, lw g (am c) A s i*PF 15 0 (bs (mz c) (shf s (MO g (bl g) i))) f
  --> ⊢ … = ∑ s ∈ range 7, lw g (am c) A s i * ((PF 15 0) (bs (mz c) (shf s (MO g (bl g) i)))) f
  · simp only [lw, add_mul, sum_add_distrib, mul_sum, mul_assoc, ite_mul, zero_mul, sum_ite_eq']; /-> ⊢ ∑ i_1 ∈ range 7, th (pot g A) * (… * …) + … = ∑ x ∈ range 7, th (pot g A) * (lc x (am c) (ma (bl g) i) (mb g (bl g) i) (mn (bl g) i) (Numerics.mk (bl g) i) * ((PF 15 0) (bs (mz c) (shf x (MO g (bl g) i)))) f) + if 2 ∈ range 7 then ka (pot g A) * ((PF 15 0) (bs (mz c) (shf 2 (MO g (bl g) i)))) f else 0 -/ rfl
  --> ⊢ ∑ s ∈ range 7, lw g (am c) A s i * ((PF 15 0) (bs (mz c) (shf s (MO g (bl g) i)))) f = …
  · exact sum_congr rfl fun s hs => by rw [same_eq (h s (mem_range.1 hs)).2.2]; /-> s : ℕ;  hs : s ∈ range 7  ⊢ … = lw g (am c) A s i * ((PF 15 0) (bs (mz c) { a := ↑(fA (bl g) i) / 4096, b := ↑(mo (bl g) 1 i) / 4096 * tt g, n := shn s (mn (bl g) i), k := shk s (Numerics.mk (bl g) i) })) f -/ rfl
lemma Pm_sv {c} (hc : c<7) (A v w) : PF (2*pot g A) (zz g A) (sv g c A v) (sv g c A w) = Vm g (am c) A v w ∧ PP (pot g A) (zz g A) (sv g c A v) (sv g c A w) = Pm g (am c) A v w := by
  have h := (L.1 g hg _ (am_lt hc)).1
  --> h : ne g (am c) ≤ nd g (am c)
  have a : PF (2*pot g A) (zz g A) (sv g c A v) (sv g c A w) = Vm g (am c) A v w := by simp only [Vm, VS_eq]; /-> ⊢ … = ∑ x ∈ range (ne g (am c)), VS_f g (am c) A v x * SV g (am c) A w x -/ exact PF_sp L hg hc 1 A h h _ _
  refine ⟨a, ?_⟩
  --> ⊢ ((PP (pot g A) (zz g A)) (sv g c A v)) (sv g c A w) = Pm g (am c) A v w
  rw [PP_eq, a, KF_comm, KF_sv F L hg hc, PF_comm, Pm_eq, Pm_f, sub_left_inj]; simp only [SS_eq]; /-> ⊢ ((PF 15 0) (sv g c A v)) (kv g c A w) = ∑ x ∈ range (nd g (am c)), SS_f g (am c) A v x * KV g (am c) A w x -/ exact PF_sp L hg hc 0 0 h le_rfl _ _
lemma chan (f : TS) (c : Fin 7) : ∃ s d : ℕ → TS, (∀ A, s A ∈ Ch (mz c) ∧ d A ∈ Ch (mz c)) ∧ quad (nm g (am c)) (Am g (am c)) (fun a => PF 15 0 (orb g c a) f) ≤
    ∑ A ∈ range 2, aval (pot g A) (zz g A) (nu g (am c) A) (fun k => sv g c A (nz g (am c)+k)) f (s A) (d A) := by
  obtain ⟨c, hc⟩ := c; dsimp only
  --> c : ℕ;  hc : c < 7
  --> ⊢ ∃ s d, (∀ (A : ℕ), s A ∈ Ch (mz c) ∧ d A ∈ Ch (mz c)) ∧ (quad (nm g (am c)) (Am g (am c)) fun a => ((PF 15 0) (orb g c a)) f) ≤ ∑ A ∈ range 2, aval (pot g A) (zz g A) (nu g (am c) A) (fun k => sv g c A (nz g (am c) + k)) f (s A) (d A)
  have h := L.1 g hg _ (am_lt hc)
  obtain ⟨x, x0, x1⟩ : ∃ x : ℕ → ℝ, (∀ a<nm g (am c), x a = PF 15 0 (orb g c a) f) ∧ ∀ A<2, ∀ k<nu g (am c) A, x (oz g (am c) A+k) = PP (pot g A) (zz g A) (sv g c A (nz g (am c)+k)) f :=
    let y A v := PP (pot g A) (zz g A) (sv g c A (nz g (am c)+(v-oz g (am c) A))) f
    ⟨fun v => if v<nm g (am c) then PF 15 0 (orb g c v) f else if v<oz g (am c) 1 then y 0 v else y 1 v, fun a h => if_pos h, fun A hA k hk => by
      --> y : ℕ → ℕ → ℝ;  A : ℕ;  hA : A < 2;  k : ℕ;  hk : k < nu g (am c) A
      --> ⊢ (fun v => if v < nm g (am c) then ((PF 15 0) (orb g c v)) f else if v < oz g (am c) 1 then y 0 v else y 1 v) (oz g (am c) A + k) = ((PP (pot g A) (zz g A)) (sv g c A (nz g (am c) + k))) f
      interval_cases A <;> dsimp only
      --> hA : 0 < 2;  hk : k < nu g (am c) 0
      --> ⊢ (if oz g (am c) 0 + k < nm g (am c) then ((PF 15 0) (orb g c (oz g (am c) 0 + k))) f else if oz g (am c) 0 + k < oz g (am c) 1 then y 0 (oz g (am c) 0 + k) else y 1 (oz g (am c) 0 + k)) = ((PP (pot g 0) (zz g 0)) (sv g c 0 (nz g (am c) + k))) f
      · rw [if_neg (by simp [oz]), if_pos (by simpa [oz])]; /-> ⊢ y 0 (oz g (am c) 0 + k) = ((PP (pot g 0) (zz g 0)) (sv g c 0 (nz g (am c) + k))) f -/ simp only [y, Nat.add_sub_cancel_left]
      --> hA : 1 < 2;  hk : k < nu g (am c) 1
      --> ⊢ (if oz g (am c) 1 + k < nm g (am c) then ((PF 15 0) (orb g c (oz g (am c) 1 + k))) f else if oz g (am c) 1 + k < oz g (am c) 1 then y 0 (oz g (am c) 1 + k) else y 1 (oz g (am c) 1 + k)) = ((PP (pot g 1) (zz g 1)) (sv g c 1 (nz g (am c) + k))) f
      · rw [if_neg (by simp [oz]; omega), if_neg (by omega)]; /-> ⊢ y 1 (oz g (am c) 1 + k) = ((PP (pot g 1) (zz g 1)) (sv g c 1 (nz g (am c) + k))) f -/ simp only [y, Nat.add_sub_cancel_left]⟩
  refine ⟨fun A => ∑ v ∈ range (nz g (am c)), x v • sv g c A v, fun A => ∑ v ∈ range (nz g (am c)), x v • dv g c A v,
    fun A => by constructor <;> exact sum_mem fun _ _ => Submodule.smul_mem _ _ (sp_mem _ _ _ _ _), ?_⟩
  --> ⊢ … ≤ ∑ A ∈ range 2, aval (pot g A) (zz g A) (nu g (am c) A) … f ((fun A => ∑ v ∈ range (nz g (am c)), x v • sv g c A v) A) ((fun A => ∑ v ∈ range (nz g (am c)), x v • dv g c A v) A)
  have K A (hA : A<2) : _ = 2*∑ v ∈ range (nz g (am c)), x v*(PF 15 0 (kv g c A v) f-PF 15 0 (dv g c A v) f)-quad (nz g (am c)) (NN g (am c) A) x :=
    (aval_sum (pot g A) (zz g A) (nu g (am c) A) (fun k => sv g c A (nz g (am c)+k)) f (nz g (am c)) (oz g (am c) A) (sv g c A) (dv g c A) x (by interval_cases A <;> simp [oz, nz]) (x1 A hA)).trans (by
      --> A : ℕ;  hA : A < 2  ⊢ (long)
      have a v w : PF 15 0 (sv g c A v) (dv g c A w) = ∑ j ∈ range (nd g (am c)), SS g (am c) A v j*DV g (am c) A w j := by simp only [SS_eq]; /-> ⊢ ((PF 15 0) (sv g c A v)) (dv g c A w) = ∑ x ∈ range (nd g (am c)), SS_f g (am c) A v x * DV g (am c) A w x -/ exact PF_sp L hg hc 0 0 h.1 le_rfl _ _
      have b v w : PF (2*pot g A+1) (zz g A) (dv g c A v) (dv g c A w) = ∑ j ∈ range (nd g (am c)), OD g (am c) A v j*DV g (am c) A w j := by simp only [OD_eq]; /-> ⊢ … = ∑ x ∈ range (nd g (am c)), OD_f g (am c) A v x * DV g (am c) A w x -/ exact PF_sp L hg hc 2 A le_rfl le_rfl _ _
      unfold NN; simp only [a, b, KF_sv F L hg hc, Pm_sv F L hg hc])
  --> K : ∀ A < 2, aval (pot g A) (zz g A) (nu g (am c) A) (fun k => sv g c A (nz g (am c) + k)) f (∑ v ∈ range (nz g (am c)), x v • sv g c A v) (∑ v ∈ range (nz g (am c)), x v • dv g c A v) = 2 * ∑ v ∈ range (nz g (am c)), x v * (((PF 15 0) (kv g c A v)) f - ((PF 15 0) (dv g c A v)) f) - quad (nz g (am c)) (NN g (am c) A) x
  rw [sum_range_succ, sum_range_one, K 0 (by omega), K 1 (by omega)]
  --> ⊢ … ≤ 2 * ∑ v ∈ range (nz g (am c)), x v * (((PF 15 0) (kv g c 0 v)) f - ((PF 15 0) (dv g c 0 v)) f) - quad (nz g (am c)) (NN g (am c) 0) x + (2 * ∑ v ∈ range (nz g (am c)), x v * (((PF 15 0) (kv g c 1 v)) f - ((PF 15 0) (dv g c 1 v)) f) - quad (nz g (am c)) (NN g (am c) 1) x)
  have O a : sp g (bl g) c (nd g (am c)) (FE g (am c) 0 a) = orb g c a := by
    rw [funext (FE_eq g (am c) 0 a)]; refine (sp_scat _ _ _ _ _ _ _ fun i hi => (h.2.2.2 i hi).1).trans (sum_congr rfl fun i hi => ?_)
    --> i : ℕ;  hi : i ∈ range (no g (am c))
    --> ⊢ FC g (am c) a i • bs (mz c) (MO g (bl g) (emb (lev g) i)) = FC g (am c) a i • bs (mz c) (MO g (ol g) i)
    rw [same_eq (h.2.2.2 i (mem_range.1 hi)).2]; /-> ⊢ FC g (am c) a i • bs (mz c) { a := ↑(fA (ol g) i) / 4096, b := ↑(mo (ol g) 1 i) / 4096 * tt g, n := mn (ol g) i, k := Numerics.mk (ol g) i } = … -/ rfl
  have D v : dv g c 1 v = kv g c 0 v+kv g c 1 v-dv g c 0 v-∑ a ∈ range (nm g (am c)), xc g (am c) v a • orb g c a := by
    simp only [← O, ← sp_sum]; simp only [dv, kv, sp, DV_eq, DV_f, one_ne_zero, if_true, if_false, ← sum_sub_distrib, ← sum_add_distrib]; exact sum_congr rfl fun _ _ => by module
  have P : 0 ≤ quad _ _ x := L.2.2.1 g hg _ (am_lt hc) x
  --> P : 0 ≤ quad (nz g (am c)) (fun v w => (2 * if w < nm g (am c) then xc g (am c) v w else 0) - NN g (am c) 0 v w - NN g (am c) 1 v w - if v < nm g (am c) then if w < nm g (am c) then Am g (am c) v w else 0 else 0) x
  have le : nm g (am c) ≤ nz g (am c) := by unfold nz; /-> ⊢ nm g (am c) ≤ nm g (am c) + nu g (am c) 0 + nu g (am c) 1 -/ omega
  simp only [quad_sub, quad_mul] at P
  --> P : 0 ≤ 2 * quad (nz g (am c)) (fun i j => if j < nm g (am c) then xc g (am c) i j else 0) x - quad (nz g (am c)) (NN g (am c) 0) x - quad (nz g (am c)) (NN g (am c) 1) x - quad (nz g (am c)) (fun i j => if i < nm g (am c) then if j < nm g (am c) then Am g (am c) i j else 0 else 0) x
  have q1 : quad (nz g (am c)) (fun v w => if w<nm g (am c) then xc g (am c) v w else 0) x = ∑ v ∈ range (nz g (am c)), x v*∑ a ∈ range (nm g (am c)), xc g (am c) v a*PF 15 0 (orb g c a) f := by
    simp only [quad, mul_ite, ite_mul, mul_zero, zero_mul, sum_lt le, mul_sum]; /-> ⊢ ∑ x_1 ∈ range (nz g (am c)), ∑ i ∈ range (nm g (am c)), x x_1 * xc g (am c) x_1 i * x i = ∑ x_1 ∈ range (nz g (am c)), ∑ i ∈ range (nm g (am c)), x x_1 * (xc g (am c) x_1 i * ((PF 15 0) (orb g c i)) f) -/ exact sum_congr rfl fun _ _ => sum_congr rfl fun a ha => by rw [x0 a (mem_range.1 ha), mul_assoc]
  have q2 : quad (nz g (am c)) (fun v w => if v<nm g (am c) then if w<nm g (am c) then Am g (am c) v w else 0 else 0) x = quad (nm g (am c)) (Am g (am c)) (fun a => PF 15 0 (orb g c a) f) := by
    simp only [quad, mul_ite, ite_mul, mul_zero, zero_mul, sum_ite_irrel, sum_const_zero, sum_lt le]; /-> ⊢ ∑ i ∈ range (nm g (am c)), ∑ i_1 ∈ range (nm g (am c)), x i * Am g (am c) i i_1 * x i_1 = ∑ x ∈ range (nm g (am c)), ∑ x_1 ∈ range (nm g (am c)), ((PF 15 0) (orb g c x)) f * Am g (am c) x x_1 * ((PF 15 0) (orb g c x_1)) f -/ exact sum_congr rfl fun b hb => sum_congr rfl fun a ha => by rw [x0 a (mem_range.1 ha), x0 b (mem_range.1 hb)]
  rw [q1, q2] at P
  --> P : 0 ≤ 2 * ∑ v ∈ range (nz g (am c)), x v * ∑ a ∈ range (nm g (am c)), xc g (am c) v a * ((PF 15 0) (orb g c a)) f - … - … - quad (nm g (am c)) (Am g (am c)) fun a => ((PF 15 0) (orb g c a)) f
  simp only [D, map_sub, map_add, LinearMap.sub_apply, LinearMap.add_apply, lin, mul_sub, mul_add, sum_sub_distrib, sum_add_distrib]; linarith
lemma cert (T : Tb.Facts) (L2 : Lo2.Facts) {a b} (ha : pot g 0 = a) (hb : pot g 1 = b) (a5 : a<5) (b5 : b<5) (ht : th a+th b = 0.99997) :
    Cert (VV (ka a+ka b) (2*a) (2*b) (tt g)) (cc0 g) := cert_of F T L2 hg fun f => by
  --> ⊢ (∑ c ∈ range 7, quad (nm g (am c)) (Am g (am c)) fun a => ((PF 15 0) (orb g c a)) f) ≤ q1 (VV (ka a + ka b) (2 * a) (2 * b) (tt g)) ↑f
  choose s d m h using chan F L hg f
  --> s d : Fin 7 → ℕ → ↥TS;  m : ∀ (c : Fin 7) (A : ℕ), s c A ∈ Ch (mz ↑c) ∧ d c A ∈ Ch (mz ↑c)
  --> h : ∀ (c : Fin 7), (quad (nm g (am ↑c)) (Am g (am ↑c)) fun a => ((PF 15 0) (orb g (↑c) a)) f) ≤ ∑ A ∈ range 2, aval (pot g A) (zz g A) (nu g (am ↑c) A) (fun k => sv g (↑c) A (nz g (am ↑c) + k)) f (s c A) (d c A)
  have K A (hA : A<2) (hp : pot g A<5) := atom F hp (zz g A) (fun c => nu g (am c) A) (by rw [← sum_range fun c => nu g (am c) A]; simp [sum_range_succ, nu, am, dd]; ring) (fun c k => sv g c A (nz g (am c)+k)) (fun _ _ => sp_mem _ _ _ _ _)
    (fun c => by simpa only [Pm_sv F L hg c.2] using L.2.1 g hg _ (am_lt c.2) A hA) f (fun c => (m c A).1) fun c => (m c A).2
  --> K : ∀ A < 2, pot g A < 5 → ∑ c, aval (pot g A) (zz g A) (nu g (am ↑c) A) (fun k => sv g (↑c) A (nz g (am ↑c) + k)) f (s c A) (d c A) ≤ ((KF (pot g A)) f) f - ((PF (2 * pot g A) (zz g A)) f) f
  rw [sum_range]; refine (sum_le_sum fun c _ => h c).trans ?_
  --> ⊢ ∑ i, ∑ A ∈ range 2, aval (pot g A) (zz g A) (nu g (am ↑i) A) (fun k => sv g (↑i) A (nz g (am ↑i) + k)) f (s i A) (d i A) ≤ …
  simp only [sum_range_succ _ 1, sum_range_one, sum_add_distrib]
  --> ⊢ ∑ x, aval (pot g 0) (zz g 0) (nu g (am ↑x) 0) (fun k => sv g (↑x) 0 (nz g (am ↑x) + k)) f (s x 0) (d x 0) + ∑ x, aval (pot g 1) (zz g 1) (nu g (am ↑x) 1) (fun k => sv g (↑x) 1 (nz g (am ↑x) + k)) f (s x 1) (d x 1) ≤ …
  refine (add_le_add (K 0 (by omega) (by omega)) (K 1 (by omega) (by omega))).trans_eq ?_
  --> ⊢ ((KF (pot g 0)) f) f - ((PF (2 * pot g 0) (zz g 0)) f) f + (((KF (pot g 1)) f) f - ((PF (2 * pot g 1) (zz g 1)) f) f) = …
  have := TS_trial f
  --> this : Trial ↑f
  simp only [ha, hb, KF_eq, TF_eq, form₁_self (V := fun _ => 0) (by fun_prop) this, PF_eq, GS15 F, q1, VV, ← ht, ← sq, zz, sub_mul, if_true, one_ne_zero, if_false, cz0, sub_zero]
  generalize f.1 = u at this
  --> u : Space → ℝ;  this : Trial u  ⊢ (long)
  simp (disch := fun_prop) only [integral_sub, integral_const_mul]; ring
end B
end
end

-- Module Ci
section
noncomputable section
namespace B
open QM Finset QM.CI
structure Car (M n : ℕ) (A C : ℕ → Module.End ℝ CI.Vec) : Prop where
  ac : ∀ p q v, A p (C q v) = (if p=q then v else 0)-C q (A p v)
  ad : ∀ p<n, ∀ u v, dot M (C p u) v = dot M u (A p v)
def S3 (n : ℕ) (C : ℕ → Module.End ℝ CI.Vec) (v : CI.Vec) (x : ℕ → CI.Vec) (y : ℕ → ℕ → CI.Vec) : CI.Vec :=
  v+∑ a ∈ range n, C a (x a+(1/2:ℝ) • ∑ b ∈ range n, C b (y a b))
structure Vac (n : ℕ) (A : ℕ → Module.End ℝ CI.Vec) (v : CI.Vec) (x : ℕ → CI.Vec) (y : ℕ → ℕ → CI.Vec) : Prop where
  hv : ∀ p<n, A p v = 0
  hx : ∀ p<n, ∀ a, A p (x a) = 0
  hy : ∀ p<n, ∀ a b, A p (y a b) = 0
  s : ∀ a b, y a b = -y b a
variable {M n : ℕ} {A C : ℕ → Module.End ℝ CI.Vec} {v v' : CI.Vec} {x x' : ℕ → CI.Vec} {y y' : ℕ → ℕ → CI.Vec}
lemma Vac.down (h : Vac n A v x y) (p) : Vac n A (x p) (y p) (fun _ _ => 0) := ⟨fun q k => h.hx q k p, fun q k => h.hy q k p, by simp, by simp⟩
lemma Vac.map (h : Vac n A v x y) {X : Module.End ℝ CI.Vec} (e : ∀ p v, A p (X v) = -X (A p v)) : Vac n A (X v) (fun a => -X (x a)) (fun a b => X (y a b)) :=
  ⟨fun p k => by simp [e, h.hv p k], fun p k a => by simp [e, h.hx p k], fun p k a b => by simp [e, h.hy p k], fun a b => by rw [h.s, map_neg]⟩
lemma S3_map {X : Module.End ℝ CI.Vec} (e : ∀ p v, X (C p v) = -C p (X v)) : X (S3 n C v x y) = S3 n C (X v) (fun a => -X (x a)) (fun a b => X (y a b)) := by
  simp [S3, e]
lemma Car.act (c : Car M n A C) (h : Vac n A v x y) {p} (hp : p<n) : A p (S3 n C v x y) = S3 n C (x p) (y p) (fun _ _ => 0) := by
  have e a : A p (x a+(1/2:ℝ) • ∑ b ∈ range n, C b (y a b)) = -(1/2:ℝ) • y p a := by simp [c.ac, h.hx p hp, h.hy p hp, hp, h.s a p]
  rw [S3, map_add, map_sum]; simp only [c.ac, e, sum_sub_distrib, sum_ite_eq, mem_range, hp, if_true, h.hv p hp]
  --> ⊢ 0 + (x p + (1 / 2) • ∑ b ∈ range n, (C b) (y p b) - ∑ x ∈ range n, (C x) (-(1 / 2) • y p x)) = S3 n C (x p) (y p) fun x x_1 => 0
  simp [S3, ← smul_sum]; /-> ⊢ x p + 2⁻¹ • ∑ b ∈ range n, (C b) (y p b) + 2⁻¹ • ∑ b ∈ range n, (C b) (y p b) = x p + ∑ b ∈ range n, (C b) (y p b) -/ module
lemma Car.inn (c : Car M n A C) (h : Vac n A v x y) (h' : Vac n A v' x' y') :
    dot M (S3 n C v x y) (S3 n C v' x' y') = dot M v v'+∑ a ∈ range n, dot M (x a) (x' a)+1/2*∑ a ∈ range n, ∑ b ∈ range n, dot M (y a b) (y' a b) := by
  have z u (hu : ∀ p<n, A p u = 0) v x y : dot M u (S3 n C v x y) = dot M u v := by
    rw [S3, map_add, map_sum, sum_eq_zero fun a ha => by rw [dot_comm, c.ad a (mem_range.1 ha), hu a (mem_range.1 ha), map_zero], add_zero]
  conv_lhs => arg 1; rw [S3]
  --> ⊢ ((dot M) (v + ∑ a ∈ range n, (C a) (x a + (1 / 2) • ∑ b ∈ range n, (C b) (y a b)))) (S3 n C v' x' y') = …
  rw [LinearMap.map_add₂, z v h.hv, LinearMap.map_sum₂, add_assoc, mul_sum, ← sum_add_distrib]; congr 1
  --> ⊢ ∑ i ∈ range n, ((dot M) ((C i) (x i + (1 / 2) • ∑ b ∈ range n, (C b) (y i b)))) (S3 n C v' x' y') = ∑ x_1 ∈ range n, (((dot M) (x x_1)) (x' x_1) + 1 / 2 * ∑ b ∈ range n, ((dot M) (y x_1 b)) (y' x_1 b))
  refine sum_congr rfl fun a ha => ?_
  --> a : ℕ;  ha : a ∈ range n
  --> ⊢ ((dot M) ((C a) (x a + (1 / 2) • ∑ b ∈ range n, (C b) (y a b)))) (S3 n C v' x' y') = ((dot M) (x a)) (x' a) + 1 / 2 * ∑ b ∈ range n, ((dot M) (y a b)) (y' a b)
  rw [mem_range] at ha
  --> ha : a < n
  rw [c.ad a ha, c.act h' ha, LinearMap.map_add₂, z _ (h.down a).hv, LinearMap.map_smul₂, LinearMap.map_sum₂, smul_eq_mul]; congr 2
  --> ⊢ ∑ i ∈ range n, ((dot M) ((C i) (y a i))) (S3 n C (x' a) (y' a) fun x x_1 => 0) = …
  exact sum_congr rfl fun b hb => by rw [c.ad b (mem_range.1 hb), c.act (h'.down a) (mem_range.1 hb), z _ ((h.down a).down b).hv]
def Om : CI.Vec := basis (range 12)
abbrev TT := ℕ → ℕ → ℕ → ℕ → ℝ
def eta (t : TT) (a b : ℕ) := S3 12 ann 0 (fun _ => 0) fun i j => t i j a b • Om
def Psi (n : ℕ) (t : TT) := S3 n (fun a => cre (12+a)) Om (fun _ => 0) (eta t)
def de (p q : ℕ) : ℝ := if p=q then 1 else 0
def lad (t : TT) (a b c d : ℕ) : ℝ := 1/2*∑ i ∈ range 12, ∑ j ∈ range 12, t i j a b*t i j c d
def nrm (n : ℕ) (t : TT) : ℝ := 1+1/2*∑ a ∈ range n, ∑ b ∈ range n, lad t a b a b
def hh1 (n : ℕ) (t : TT) (i j : ℕ) : ℝ := 1/2*∑ a ∈ range n, ∑ b ∈ range n, ∑ k ∈ range 12, t i k a b*t j k a b
def pv1 (n : ℕ) (t : TT) (a b : ℕ) : ℝ := ∑ c ∈ range n, lad t a c b c
def rg1 (n : ℕ) (t : TT) (i a j b : ℕ) : ℝ := de i j*pv1 n t a b-∑ c ∈ range n, ∑ k ∈ range 12, t j k a c*t i k b c
def o4 (n : ℕ) (t : TT) (p r q s : ℕ) : ℝ := (de p q*de r s-de p s*de r q)*nrm n t-de p q*hh1 n t s r-de r s*hh1 n t q p+de p s*hh1 n t q r+de r q*hh1 n t s p+
  1/2*∑ a ∈ range n, ∑ b ∈ range n, t q s a b*t p r a b
def G1 (n : ℕ) (t : TT) (p q : ℕ) : ℝ := if p<12 then (if q<12 then de p q*nrm n t-hh1 n t q p else 0) else if q<12 then 0 else pv1 n t (p-12) (q-12)
def G2 (n : ℕ) (t : TT) (p r q s : ℕ) : ℝ :=
  if p<12 then (if r<12 then (if q<12 then (if s<12 then o4 n t p r q s else 0) else if s<12 then 0 else t r p (q-12) (s-12))
    else if q<12 then (if s<12 then 0 else rg1 n t p (r-12) q (s-12)) else if s<12 then -rg1 n t p (r-12) s (q-12) else 0)
  else if r<12 then (if q<12 then (if s<12 then 0 else -rg1 n t r (p-12) q (s-12)) else if s<12 then rg1 n t r (p-12) s (q-12) else 0)
  else if q<12 then (if s<12 then t s q (p-12) (r-12) else 0) else 0
theorem rdms (n) (t : TT) (t1 : ∀ i j a b, t i j a b = -t j i a b) (t2 : ∀ i j a b, t i j a b = -t i j b a) :
    dot (12+n) (Psi n t) (Psi n t) = nrm n t ∧ (∀ p<12+n, ∀ q<12+n, dot (12+n) (ann p (Psi n t)) (ann q (Psi n t)) = G1 n t p q) ∧
    ∀ p<12+n, ∀ r<12+n, ∀ q<12+n, ∀ s<12+n, dot (12+n) (ann r (ann p (Psi n t))) (ann s (ann q (Psi n t))) =
      G2 n t p r q s+if p<12 then 0 else if q<12 then 0 else if r<12 then 0 else if s<12 then 0 else lad t (p-12) (r-12) (q-12) (s-12) := by
  have P : Car (12+n) n (fun a => ann (12+a)) fun a => cre (12+a) := ⟨fun p q v => by simp [ann_cre], fun p h => dot_cre (by omega)⟩
  have H : Car (12+n) 12 cre ann := ⟨fun p q v => by simp [ann_cre, eq_comm], fun p h u v => by rw [dot_comm, ← dot_cre (by omega), dot_comm]⟩
  have o1 p (h : p<12) : cre p Om = 0 := by simp [Om, cre_basis, h]
  have o2 a : ann (12+a) Om = 0 := by simp [Om, ann_basis]
  have oo : dot (12+n) Om Om = 1 := by rw [Om, dot_basis (range_subset_range.2 (by omega))]; /-> ⊢ basis (range 12) (range 12) = 1 -/ simp [basis]
  have vh a b : Vac 12 cre 0 (fun _ => 0) fun i j => t i j a b • Om := ⟨by simp, by simp, fun p h _ _ => by simp [o1 p h], fun i j => by rw [t1, neg_smul]⟩
  --> vh : ∀ (a b : ℕ), Vac 12 cre 0 (fun x => 0) fun i j => t i j a b • Om
  have vp : Vac n (fun a => ann (12+a)) Om (fun _ => 0) (eta t) := ⟨fun _ _ => o2 _, by simp, fun p _ a b => by simp [eta, S3, ann_ann (12+p), o2], fun a b => by simp [eta, S3, t2 _ _ a b]⟩
  --> vp : Vac n (fun a => ann (12 + a)) Om (fun x => 0) (eta t)
  have e0 a b c d : dot (12+n) (eta t a b) (eta t c d) = lad t a b c d := by rw [eta, eta, H.inn (vh _ _) (vh _ _)]; /-> ⊢ ((dot (12 + n)) 0) 0 + ∑ a ∈ range 12, ((dot (12 + n)) 0) 0 + 1 / 2 * ∑ a_1 ∈ range 12, ∑ b_1 ∈ range 12, ((dot (12 + n)) (t a_1 b_1 a b • Om)) (t a_1 b_1 c d • Om) = lad t a b c d -/ simp [oo, lad, mul_comm]
  have e1 {i j} (hi : i<12) (hj : j<12) a b c d : dot (12+n) (cre i (eta t a b)) (cre j (eta t c d)) = ∑ k ∈ range 12, t i k a b*t j k c d := by
    rw [eta, eta, H.act (vh _ _) hi, H.act (vh _ _) hj, H.inn ((vh _ _).down i) ((vh _ _).down j)]; /-> ⊢ ((dot (12 + n)) 0) 0 + ∑ a_1 ∈ range 12, ((dot (12 + n)) (t i a_1 a b • Om)) (t j a_1 c d • Om) + 1 / 2 * ∑ a ∈ range 12, ∑ b ∈ range 12, ((dot (12 + n)) 0) 0 = … -/ simp [oo, mul_comm]
  have e2 {i j} (hi : i<12) (hj : j<12) a b : cre j (cre i (eta t a b)) = t i j a b • Om := by
    rw [eta, H.act (vh _ _) hi, H.act ((vh _ _).down i) hj]; /-> ⊢ (S3 12 ann (t i j a b • Om) (fun x => 0) fun x x_1 => 0) = t i j a b • Om -/ simp [S3]
  have hl {i j} (hi : i<12) (hj : j<12) u v : dot (12+n) (ann i u) (ann j v) = de i j*dot (12+n) u v-dot (12+n) (cre j u) (cre i v) := by
    rw [H.ad i hi, H.ac, dot_cre (by omega), de]; /-> ⊢ ((dot (12 + n)) u) ((if i = j then v else 0) - (ann j) ((cre i) v)) = (if i = j then 1 else 0) * ((dot (12 + n)) u) v - ((dot (12 + n)) u) ((ann j) ((cre i) v)) -/ split_ifs <;> simp
  have ca {i} (hi : i<12) a v : ann i (cre (12+a) v) = -cre (12+a) (ann i v) := by rw [ann_cre, if_neg (by omega), zero_sub]
  have ac {i} (hi : i<12) a v : ann (12+a) (cre i v) = -cre i (ann (12+a) v) := by rw [ann_cre, if_neg (by omega), zero_sub]
  have aa i a v := ann_ann (12+a) i v
  --> aa : ∀ (i a : ℕ) (v : Vec), (ann (12 + a)) ((ann i) v) = -(ann i) ((ann (12 + a)) v)
  have cc i a v := cre_cre i (12+a) v
  --> cc : ∀ (i a : ℕ) (v : Vec), (cre i) ((cre (12 + a)) v) = -(cre (12 + a)) ((cre i) v)
  have N : dot (12+n) (Psi n t) (Psi n t) = nrm n t := by rw [Psi, P.inn vp vp]; /-> ⊢ ((dot (12 + n)) Om) Om + ∑ a ∈ range n, ((dot (12 + n)) 0) 0 + 1 / 2 * ∑ a ∈ range n, ∑ b ∈ range n, ((dot (12 + n)) (eta t a b)) (eta t a b) = nrm n t -/ simp [oo, e0, nrm]
  have H1 {i j} (hi : i<12) (hj : j<12) : dot (12+n) (cre i (Psi n t)) (cre j (Psi n t)) = hh1 n t i j := by
    rw [Psi, S3_map (cc i), S3_map (cc j), P.inn (vp.map (ac hi)) (vp.map (ac hj))]; /-> ⊢ ((dot (12 + n)) ((cre i) Om)) ((cre j) Om) + ∑ a ∈ range n, ((dot (12 + n)) (-(cre i) 0)) (-(cre j) 0) + 1 / 2 * ∑ a ∈ range n, ∑ b ∈ range n, ((dot (12 + n)) ((cre i) (eta t a b))) ((cre j) (eta t a b)) = hh1 n t i j -/ simp [o1 i hi, e1 hi hj, hh1]
  have sp p (h : p<12+n) : p<12 ∨ ∃ a<n, p=12+a := (lt_or_ge p 12).imp_right fun _ => ⟨p-12, by omega, by omega⟩
  have av {v x y} (h : Vac n (fun a => ann (12+a)) v x y) {p} (hp : p<n) : ann (12+p) (S3 n (fun a => cre (12+a)) v x y) = _ := P.act h hp
  --> av : ∀ {v : Vec} {x : ℕ → Vec} {y : ℕ → ℕ → Vec}, Vac n (fun a => ann (12 + a)) v x y → ∀ {p : ℕ}, p < n → (ann (12 + p)) (S3 n (fun a => cre (12 + a)) v x y) = S3 n (fun a => cre (12 + a)) (x p) (y p) fun x x_1 => 0
  have nl a : ¬ 12+a<12 := by omega
  refine ⟨N, fun p hp q hq => ?_, fun p hp r hr q hq s hs => ?_⟩
  --> p : ℕ;  hp : p < 12 + n;  q : ℕ;  hq : q < 12 + n
  --> ⊢ ((dot (12 + n)) ((ann p) (Psi n t))) ((ann q) (Psi n t)) = G1 n t p q
  · obtain hp | ⟨p, kp, rfl⟩ := sp p hp <;> obtain hq | ⟨q, kq, rfl⟩ := sp q hq
    --> hp : p < 12;  hq : q < 12
    · simp [hl hp hq, N, H1 hq hp, G1, hp, hq]
    --> hp : p < 12;  kq : q < n;  hq : 12 + q < 12 + n
    --> ⊢ ((dot (12 + n)) ((ann p) (Psi n t))) ((ann (12 + q)) (Psi n t)) = G1 n t p (12 + q)
    · rw [Psi, S3_map (ca hp), av vp kq, P.inn (vp.map (aa p)) (vp.down q)]; /-> ⊢ ((dot (12 + n)) ((ann p) Om)) 0 + ∑ a ∈ range n, ((dot (12 + n)) (-(ann p) 0)) (eta t q a) + 1 / 2 * ∑ a ∈ range n, ∑ b ∈ range n, ((dot (12 + n)) ((ann p) (eta t a b))) 0 = G1 n t p (12 + q) -/ simp [G1, hp]
    --> kp : p < n;  hp : 12 + p < 12 + n;  hq : q < 12
    --> ⊢ ((dot (12 + n)) ((ann (12 + p)) (Psi n t))) ((ann q) (Psi n t)) = G1 n t (12 + p) q
    · rw [Psi, S3_map (ca hq), av vp kp, P.inn (vp.down p) (vp.map (aa q))]; /-> ⊢ ((dot (12 + n)) 0) ((ann q) Om) + ∑ a ∈ range n, ((dot (12 + n)) (eta t p a)) (-(ann q) 0) + 1 / 2 * ∑ a ∈ range n, ∑ b ∈ range n, ((dot (12 + n)) 0) ((ann q) (eta t a b)) = G1 n t (12 + p) q -/ simp [G1, hq]
    --> kp : p < n;  hp : 12 + p < 12 + n;  kq : q < n;  hq : 12 + q < 12 + n
    --> ⊢ ((dot (12 + n)) ((ann (12 + p)) (Psi n t))) ((ann (12 + q)) (Psi n t)) = G1 n t (12 + p) (12 + q)
    · rw [Psi, av vp kp, av vp kq, P.inn (vp.down p) (vp.down q)]; /-> ⊢ ((dot (12 + n)) 0) 0 + ∑ a ∈ range n, ((dot (12 + n)) (eta t p a)) (eta t q a) + 1 / 2 * ∑ a ∈ range n, ∑ b ∈ range n, ((dot (12 + n)) 0) 0 = G1 n t (12 + p) (12 + q) -/ simp [G1, e0, pv1]
  --> p : ℕ;  hp : p < 12 + n;  r : ℕ;  hr : r < 12 + n;  q : ℕ;  hq : q < 12 + n;  s : ℕ;  hs : s < 12 + n
  by_cases all : p<12 ∧ r<12 ∧ q<12 ∧ s<12
  --> all : p < 12 ∧ r < 12 ∧ q < 12 ∧ s < 12
  · obtain ⟨hp, hr, hq, hs⟩ := all
    --> hp : p < 12;  hr : r < 12;  hq : q < 12;  hs : s < 12
    have h4 : dot (12+n) (cre s (cre q (Psi n t))) (cre r (cre p (Psi n t))) = 1/2*∑ a ∈ range n, ∑ b ∈ range n, t q s a b*t p r a b := by
      rw [Psi, S3_map (cc q), S3_map (cc p), S3_map (cc s), S3_map (cc r), P.inn ((vp.map (ac hq)).map (ac hs)) ((vp.map (ac hp)).map (ac hr))]
      --> ⊢ ((dot (12 + n)) ((cre s) ((cre q) Om))) ((cre r) ((cre p) Om)) + ∑ a ∈ range n, ((dot (12 + n)) (-(cre s) (-(cre q) 0))) (-(cre r) (-(cre p) 0)) + 1 / 2 * ∑ a ∈ range n, ∑ b ∈ range n, ((dot (12 + n)) ((cre s) ((cre q) (eta t a b)))) ((cre r) ((cre p) (eta t a b))) = …
      simp [o1 q hq, e2 hq hs, e2 hp hr, oo, mul_comm]
    have c p q v : cre p (ann q v) = de p q • v-ann q (cre p v) := by simp [H.ac, de]
    rw [hl hr hs, c, c]
    --> ⊢ de r s * ((dot (12 + n)) ((ann p) (Psi n t))) ((ann q) (Psi n t)) - ((dot (12 + n)) (de s p • Psi n t - (ann p) ((cre s) (Psi n t)))) (de r q • Psi n t - (ann q) ((cre r) (Psi n t))) = …
    simp only [map_sub, map_smul, LinearMap.sub_apply, LinearMap.smul_apply, hl hp hq, smul_eq_mul, cre_cre q s, cre_cre p r, map_neg, LinearMap.neg_apply, h4]
    rw [H.ad p hp, ← dot_cre (p := q) (u := Psi n t) (v := cre r _) (by omega)]
    simp only [G2, hp, hq, hr, hs, if_true, o4, N, H1, show de s p = de p s by simp [de, eq_comm]]; /-> ⊢ de r s * (de p q * nrm n t - hh1 n t q p) - (de r q * (de p s * nrm n t - hh1 n t s p) - (de p s * hh1 n t q r - (de p q * hh1 n t s r - - -(1 / 2 * ∑ a ∈ range n, ∑ b ∈ range n, t q s a b * t p r a b)))) = (de p q * de r s - de p s * de r q) * nrm n t - de p q * hh1 n t s r - de r s * hh1 n t q p + de p s * hh1 n t q r + de r q * hh1 n t s p + 1 / 2 * ∑ a ∈ range n, ∑ b ∈ range n, t q s a b * t p r a b + 0 -/ ring
  --> all : ¬(p < 12 ∧ r < 12 ∧ q < 12 ∧ s < 12)
  have K p (hp : p<12+n) r (hr : r<12+n) : ∃ v x y, Vac n (fun a => ann (12+a)) v x y ∧ ann r (ann p (Psi n t)) = S3 n (fun a => cre (12+a)) v x y ∧
      v = (if p<12 then if r<12 then ann r (ann p Om) else 0 else if r<12 then 0 else eta t (p-12) (r-12)) ∧
      x = (fun c => if p<12 then if r<12 then 0 else ann p (eta t (r-12) c) else if r<12 then -ann r (eta t (p-12) c) else 0) ∧ (¬(p<12 ∧ r<12) → y = fun _ _ => 0) := by
    obtain hp | ⟨p, kp, rfl⟩ := sp p hp <;> obtain hr | ⟨r, kr, rfl⟩ := sp r hr
    --> hp : p < 12;  hr : r < 12
    · exact ⟨_, _, _, (vp.map (aa p)).map (aa r), by rw [Psi, S3_map (ca hp), S3_map (ca hr)], by simp [hp, hr]⟩
    --> hp : p < 12;  kr : r < n;  hr : 12 + r < 12 + n  ⊢ (long)
    · exact ⟨_, _, _, (vp.map (aa p)).down r, by rw [Psi, S3_map (ca hp), av (vp.map (aa p)) kr], by simp [hp]⟩
    --> kp : p < n;  hp : 12 + p < 12 + n;  hr : r < 12  ⊢ (long)
    · exact ⟨_, _, _, (vp.down p).map (aa r), by rw [Psi, av vp kp, S3_map (ca hr)], by simp [hr]⟩
    --> kp : p < n;  hp : 12 + p < 12 + n;  kr : r < n;  hr : 12 + r < 12 + n  ⊢ (long)
    · exact ⟨_, _, _, (vp.down p).down r, by rw [Psi, av vp kp, av (vp.down p) kr], by simp⟩
  obtain ⟨v, x, y, a, b, c, d, e⟩ := K p hp r hr
  --> v : Vec;  x : ℕ → Vec;  y : ℕ → ℕ → Vec;  a : Vac n (fun a => ann (12 + a)) v x y
  --> b : (ann r) ((ann p) (Psi n t)) = S3 n (fun a => cre (12 + a)) v x y
  --> c : v = if p < 12 then if r < 12 then (ann r) ((ann p) Om) else 0 else if r < 12 then 0 else eta t (p - 12) (r - 12)
  --> d : x = fun c => if p < 12 then if r < 12 then 0 else (ann p) (eta t (r - 12) c) else if r < 12 then -(ann r) (eta t (p - 12) c) else 0
  --> e : ¬(p < 12 ∧ r < 12) → y = fun x x_1 => 0
  obtain ⟨v', x', y', a', b', c', d', e'⟩ := K q hq s hs
  --> v' : Vec;  x' : ℕ → Vec;  y' : ℕ → ℕ → Vec;  a' : Vac n (fun a => ann (12 + a)) v' x' y'
  --> b' : (ann s) ((ann q) (Psi n t)) = S3 n (fun a => cre (12 + a)) v' x' y'
  --> c' : v' = if q < 12 then if s < 12 then (ann s) ((ann q) Om) else 0 else if s < 12 then 0 else eta t (q - 12) (s - 12)
  --> d' : x' = fun c => if q < 12 then if s < 12 then 0 else (ann q) (eta t (s - 12) c) else if s < 12 then -(ann s) (eta t (q - 12) c) else 0
  --> e' : ¬(q < 12 ∧ s < 12) → y' = fun x x_1 => 0
  have Y a b : dot (12+n) (y a b) (y' a b) = 0 := by
    by_cases h : p<12 ∧ r<12
    --> h : p < 12 ∧ r < 12
    · simp [e' (by omega)]
    --> h : ¬(p < 12 ∧ r < 12)
    · simp [e h]
  have f {p r} (hp : p<12) (hr : r<12) a b : dot (12+n) (ann r (ann p Om)) (eta t a b) = t r p a b := by rw [H.ad r hr, H.ad p hp, e2 hr hp]; /-> ⊢ ((dot (12 + n)) Om) (t r p a b • Om) = t r p a b -/ simp [oo]
  have f' {p r} (hp : p<12) (hr : r<12) a b := (dot_comm ..).trans (f hp hr a b)
  --> f' : ∀ {p r : ℕ}, p < 12 → r < 12 → ∀ (a b : ℕ), ((dot (12 + n)) (eta t a b)) ((ann r) ((ann p) Om)) = t r p a b
  have R {i j} (hi : i<12) (hj : j<12) a b : ∑ c ∈ range n, dot (12+n) (ann i (eta t a c)) (ann j (eta t b c)) = rg1 n t i a j b := by
    simp only [hl hi hj, e0, e1 hj hi, rg1, pv1, sum_sub_distrib, mul_sum]
  rw [b, b', P.inn a a', c, d, c', d']
  by_cases hp : p<12 <;> by_cases hr : r<12 <;> by_cases hq : q<12 <;> by_cases hs : s<12 <;> first | omega | simp [G2, hp, hq, hr, hs, Y, f, f', R, e0]
lemma Psi_mem (n) (t : TT) (h : ∀ i j a b, t i j a b ≠ 0 → i%2=a%2 ∧ j%2=b%2 ∨ i%2=b%2 ∧ j%2=a%2) : Psi n t ∈ sector (12+n) (· % 2) 6 6 := by
  have o : Om ∈ sector (12+n) (· % 2) 6 6 := basis_mem ⟨range_subset_range.2 (by omega), by decide⟩
  have k {a b i j} (ha : a<n) (hb : b<n) (hi : i<12) (h : i%2=a%2 ∧ j%2=b%2) : cre (12+a) (cre (12+b) (ann i (ann j Om))) ∈ sector (12+n) (· % 2) 6 6 := by
    have := excite_mem (p := 12+a) (q := i) (excite_mem (p := 12+b) (q := j) o (by omega) (by omega)) (by omega) (by omega)
    --> this : (cre (12 + a)) ((ann i) ((cre (12 + b)) ((ann j) Om))) ∈ sector (12 + n) (fun x => x % 2) 6 6
    rwa [ann_cre, if_neg (by omega), zero_sub, map_neg, neg_mem_iff] at this
  simp only [Psi, eta, S3, zero_add, map_sum, map_smul]
  --> ⊢ Om + ∑ x ∈ range n, (1 / 2) • ∑ x_1 ∈ range n, ∑ x_2 ∈ range 12, (1 / 2) • ∑ x_3 ∈ range 12, t x_2 x_3 x x_1 • (cre (12 + x)) ((cre (12 + x_1)) ((ann x_2) ((ann x_3) Om))) ∈ …
  refine add_mem o (sum_mem fun a ha => Submodule.smul_mem _ _ (sum_mem fun b hb => sum_mem fun i hi => Submodule.smul_mem _ _ (sum_mem fun j hj => ?_)))
  --> a : ℕ;  ha : a ∈ range n;  b : ℕ;  hb : b ∈ range n;  i : ℕ;  hi : i ∈ range 12;  j : ℕ
  --> hj : j ∈ range 12
  --> ⊢ t i j a b • (cre (12 + a)) ((cre (12 + b)) ((ann i) ((ann j) Om))) ∈ sector (12 + n) (fun x => x % 2) 6 6
  rw [mem_range] at ha hb hi hj
  --> ha : a < n;  hb : b < n;  hi : i < 12;  hj : j < 12
  by_cases z : t i j a b = 0
  --> z : t i j a b = 0
  · simp [z]
  --> z : ¬t i j a b = 0
  refine Submodule.smul_mem _ _ ((h _ _ _ _ z).elim (k ha hb hi) fun h => ?_)
  --> h : i % 2 = b % 2 ∧ j % 2 = a % 2
  --> ⊢ (cre (12 + a)) ((cre (12 + b)) ((ann i) ((ann j) Om))) ∈ sector (12 + n) (fun x => x % 2) 6 6
  rw [cre_cre]; /-> ⊢ -(cre (12 + b)) ((cre (12 + a)) ((ann i) ((ann j) Om))) ∈ sector (12 + n) (fun x => x % 2) 6 6 -/ exact neg_mem (k hb ha hi h)
end B
end
end

-- Module Up
def Up.Facts : Prop :=
  (((0 : ℕ) < (Numerics.«NG»)) ∧ (((0 : ℝ) < (Numerics.«tt» (Numerics.«gu»))) ∧ (∀ «p» : ℕ, «p» < ((6 : ℕ) + (Numerics.«nv»)) → ((((Numerics.«uo» «p») / (7 : ℕ)) < (Numerics.«nm» (Numerics.«gu») (Numerics.«am» ((Numerics.«uo» «p») % (7 : ℕ))))) ∧ (∀ «q» : ℕ, «q» < ((6 : ℕ) + (Numerics.«nv»)) → ((«p» = «q») ∨ ((Numerics.«uo» «p») ≠ (Numerics.«uo» «q»)))))))) ∧
  (((Numerics.«rok» (24 : ℕ) (12 : ℕ) (13 : ℕ) (4 : ℕ) (0 : ℝ) (1 : ℝ) (0 : ℝ) (-(0.000001 : ℝ))) = (1 : ℕ)) ∧ ((Numerics.«rok» (25 : ℕ) (14 : ℕ) (12 : ℕ) (4 : ℕ) (0.00000015 : ℝ) (-(1 : ℝ)) (0 : ℝ) (0 : ℝ)) = (1 : ℕ))) ∧
  (((((((0.99998 : ℝ) * ((((32 : ℝ) / (Numerics.«tt» (Numerics.«gu»))) + (0.000144 : ℝ)) - (Numerics.«Eup»))) * (Numerics.«unrm»)) + Numerics.«ue1») + (((0.99998 : ℝ) * (Numerics.«ue2» + Numerics.«ue3»)) / (2 : ℝ)))) < (0 : ℝ)) ∧
  True
section
noncomputable section
namespace B
open QM Finset Numerics Real QM.CI
lemma H0_eq (g m A i j) : H0 g m A i j = H0_f g m A i j := by unfold H0 H0_t; exact memo H0_f H0_h H0_w H0_o H0_k g m A i j
def vu (x : Space) : ℝ := -0.99998*(8*GS 13 ‖x-cz 0‖+4*GS 13 ‖x-cz (tt gu)‖)
@[fun_prop] lemma vu_temp : Tempered vu := by unfold vu; /-> ⊢ Tempered fun x => -0.99998 * (8 * GS 13 ‖x - cz 0‖ + 4 * GS 13 ‖x - cz (tt gu)‖) -/ fun_prop
lemma hu_eq (F : Rad.Facts) (p q) : form₁ vu (fo gu p).1 (fo gu q).1 = if p%7=q%7 then hu p q else 0 := by
  let H : BF := TF-(0.99998:ℝ) • ((8:ℝ) • PF 13 0+(4:ℝ) • PF 13 (tt gu))
  have e f g : H f g = TF f g-0.99998*(8*PF 13 0 f g+4*PF 13 (tt gu) f g) := rfl
  have k (f g : TS) : form₁ vu f g = H f g := by
    have a := TS_trial f; have b := TS_trial g
    --> a : Trial ↑f;  b : Trial ↑g
    rw [form_split F vu_temp.weight, e, PF_eq, PF_eq]; generalize f.1 = u at a; generalize g.1 = v at b
    --> u : Space → ℝ;  a : Trial u;  v : Space → ℝ;  b : Trial v
    --> ⊢ (TF f) g + ∫ (x : Space), vu x * (u x * v x) = (TF f) g - 0.99998 * ((8 * ∫ (x : Space), GS 13 ‖x - cz 0‖ * (u x * v x)) + 4 * ∫ (x : Space), GS 13 ‖x - cz (tt gu)‖ * (u x * v x))
    simp (disch := fun_prop) only [vu, mul_assoc, add_mul, integral_const_mul, integral_add]; /-> ⊢ (TF f) g + -0.99998 * ((8 * ∫ (a : Space), GS 13 ‖a - cz 0‖ * (u a * v a)) + 4 * ∫ (a : Space), GS 13 ‖a - cz (tt gu)‖ * (u a * v a)) = … -/ ring
  rw [k]; split_ifs with h
  --> h : p % 7 = q % 7  ⊢ (H (fo gu p)) (fo gu q) = hu p q
  · rw [fo, fo, h, orb, orb, sp, sp, bil]; refine sum_congr rfl fun i _ => sum_congr rfl fun j _ => ?_
    --> i : ℕ;  x✝¹ : i ∈ range (no gu (am (q % 7)));  j : ℕ;  x✝ : j ∈ range (no gu (am (q % 7)))
    --> ⊢ FC gu (am (q % 7)) (p / 7) i * (H (bs (mz (q % 7)) (MO gu (ol gu) i))) (bs (mz (q % 7)) (MO gu (ol gu) j)) * FC gu (am (q % 7)) (q / 7) j = FC gu (am (q % 7)) (p / 7) i * H0 gu (am (q % 7)) 0 i j * FC gu (am (q % 7)) (q / 7) j
    rw [e, TF_bs F _ (MO_pos _ _ _), lin, H0_eq]
    simp only [PF_bs _ _ _ _ (MO_pos _ _ _) (MO_pos _ _ _), fun s => PF_bs 15 0 (mz (q%7)) (mz (q%7)) (u := shf s (MO gu (ol gu) i)) (MO_pos gu (ol gu) i) (MO_pos gu (ol gu) j), if_true, mz_abs]; rfl
  --> h : ¬p % 7 = q % 7  ⊢ (H (fo gu p)) (fo gu q) = 0
  · have z {B} (o : Orth B) : B (fo gu p) (fo gu q) = 0 := o (mz (p%7)) (mz (q%7)) (by unfold mz; omega) _ (sp_mem _ _ _ _ _) _ (sp_mem _ _ _ _ _)
    simp only [e, z (orth_PF _ _), z (orth_TF F)]; /-> ⊢ 0 - 0.99998 * (8 * 0 + 4 * 0) = 0 -/ ring
lemma gint_eq (T : Tb.Facts) (h0 : 0<NG) {p r q s} (hp : Ok gu p) (hr' : Ok gu r) (hq : Ok gu q) (hs : Ok gu s) :
    ∫ y, ∫ z, ((fo gu p).1*(fo gu r).1) y*((fo gu q).1*(fo gu s).1) z*(0.99998*GS 14 ‖y-z‖) = 0.99998*gint p r q s := by
  have t p q : Trial ((fo gu p).1*(fo gu q).1) := (TS_trial _).mul_tempered (TS_trial _).tempered
  have k (f g : Space → ℝ) (hf : Trial f) (hg : Trial g) : ∫ y, ∫ z, f y*g z*(0.99998*GS 14 ‖y-z‖) = 0.99998*∫ y : Config 2, GS 14 ‖y 0-y 1‖*(f (y 0)*g (y 1)) := by
    rw [cfg2 fun y z => GS 14 ‖y-z‖*(f y*g z), ← integral_const_mul, integral_integral (by rw [← Measure.volume_eq_prod]; unfold Function.uncurry; /-> ⊢ Integrable (fun a => (fun y z => f y * g z * (0.99998 * GS 14 ‖y - z‖)) a.1 a.2) volume -/ fun_prop)]
    --> ⊢ ∫ (z : Space × Space), f z.1 * g z.2 * (0.99998 * GS 14 ‖z.1 - z.2‖) ∂volume.prod volume = ∫ (a : Space × Space), 0.99998 * (GS 14 ‖a.1 - a.2‖ * (f a.1 * g a.2))
    congr 1; ext x; /-> x : Space × Space  ⊢ f x.1 * g x.2 * (0.99998 * GS 14 ‖x.1 - x.2‖) = 0.99998 * (GS 14 ‖x.1 - x.2‖ * (f x.1 * g x.2)) -/ ring
  rw [k _ _ (t _ _) (t _ _)]; congr 1
  --> ⊢ ∫ (y : Config 2), GS 14 ‖y 0 - y 1‖ * ((↑(fo gu p) * ↑(fo gu r)) (y 0) * (↑(fo gu q) * ↑(fo gu s)) (y 1)) = gint p r q s
  let W (z : ℂ) (P R : ℤ) (p r : ℕ) (x : Space) := hr z (P+R) x*dn (ee P R) (go gu p) (go gu r) x
  have m e p r : dn e (go gu p) (go gu r) ∈ Ax := dn_mem _ (gr_mem _ _ _) (gr_mem _ _ _)
  have tw z P R p r : Trial (W z P R p r) := (Ax_trial (m _ _ _)).tempered_mul (hr_temp _ _)
  have e p r x : ((fo gu p).1*(fo gu r).1) x = W 1 (mz (p%7)) (-mz (r%7)) p r x+W (-Complex.I) (mz (p%7)) (mz (r%7)) p r x := by
    simp only [Pi.mul_apply, fo, orb_eq, mul_mul_mul_comm (Hh _ x), Hh_mul, W, dn, go]; ring
  have K z w (P R Q S : ℤ) (a : P.natAbs = am (p%7)) (b : R.natAbs = am (r%7)) (c : Q.natAbs = am (q%7)) (d : S.natAbs = am (s%7)) :
      ∫ y : Config 2, GS 14 ‖y 0-y 1‖*(W z P R p r (y 0)*W w Q S q s (y 1)) = ((if P+R+(Q+S)=0 then (z*w).re*RR gu (P+R).natAbs p r q s else 0)+if P+R+ -(Q+S)=0 then (z*star w).re*RR gu (P+R).natAbs p r q s else 0)/2 := by
    trans (J0 14 (z*w) (P+R) (Q+S) (dn (ee P R) (go gu p) (go gu r)) (dn (ee Q S) (go gu q) (go gu s))+J0 14 (z*star w) (P+R) (-(Q+S)) (dn (ee P R) (go gu p) (go gu r)) (dn (ee Q S) (go gu q) (go gu s)))/2
    --> ⊢ … = (J0 14 (z * w) (P + R) (Q + S) (dn (ee P R) (go gu p) (go gu r)) (dn (ee Q S) (go gu q) (go gu s)) + J0 14 (z * star w) (P + R) (-(Q + S)) (dn (ee P R) (go gu p) (go gu r)) (dn (ee Q S) (go gu q) (go gu s))) / 2
    · have t e p r := Ax_trial (m e p r)
      --> t : ∀ (e p r : ℕ), Trial (dn e (go gu p) (go gu r))
      unfold J0; rw [← integral_add (by fun_prop) (by fun_prop), ← integral_div]; congr 1; ext y; simp only [W, hr, h2, hm_neg]; simp; /-> y : Config 2  ⊢ (long) -/ ring
    --> ⊢ (J0 14 (z * w) (P + R) (Q + S) (dn (ee P R) (go gu p) (go gu r)) (dn (ee Q S) (go gu q) (go gu s)) + J0 14 (z * star w) (P + R) (-(Q + S)) (dn (ee P R) (go gu p) (go gu r)) (dn (ee Q S) (go gu q) (go gu s))) / 2 = …
    simp only [J0_eq _ _ _ _ (m _ _ _) (m _ _ _)]
    --> ⊢ ((if P + R + (Q + S) = 0 then (z * w).re * JJ 14 (P + R).natAbs (dn (ee P R) (go gu p) (go gu r)) (dn (ee Q S) (go gu q) (go gu s)) else 0) + if P + R + -(Q + S) = 0 then (z * star w).re * JJ 14 (P + R).natAbs (dn (ee P R) (go gu p) (go gu r)) (dn (ee Q S) (go gu q) (go gu s)) else 0) / 2 = …
    congr 2 <;> refine if_ctx_congr .rfl (fun h => ?_) fun _ => rfl <;>
      rw [RR_eq T (by unfold gu; omega : gu<NG) hp hq hr' hs P R Q S _ a b c d rfl (by omega), show kl gu = 14 from if_neg (by unfold gu; omega)]
  clear_value W
  simp only [e, add_mul, mul_add]
  simp (disch := fun_prop) only [integral_add]
  rw [K, K, K, K]; any_goals (simp only [Int.natAbs_neg, mz_abs]; done)
  rw [show (mz (p%7)+ -mz (r%7)).natAbs = dd (p%7) (r%7) by unfold mz dd; omega, show (mz (p%7)+mz (r%7)).natAbs = dd (p%7+r%7) 6 by unfold mz dd; omega, gint]
  generalize p%7 = a; generalize r%7 = b; generalize q%7 = c; generalize s%7 = d
  --> a b c d : ℕ  ⊢ (long)
  simp [mz]; split_ifs <;> first | omega | ring
lemma Ts_sw (i j a b) : Ts i j a b = Ts j i b a := add_comm ..
lemma sel0 {p q r s} (h : ¬ sel p q r s = 1) : gint p q r s = 0 := by simp [sel] at h; /-> h : ¬p % 7 + r % 7 = q % 7 + s % 7 ∧ ¬p % 7 + s % 7 = q % 7 + r % 7 ∧ ¬p % 7 + q % 7 = r % 7 + s % 7 ∧ ¬p % 7 + q % 7 + r % 7 + s % 7 = 12 -/ simp [gint, h]
lemma upv_eq : upv = pv1 (2*nv) ts := by ext a b; unfold upv upv1; /-> a b : ℕ  ⊢ (if spv a b = 1 then if spv a b = 1 then upv0 a b else 0 else upv0 a b) = pv1 (2 * nv) ts a b -/ split_ifs <;> rfl
lemma urg_eq : urg = rg1 (2*nv) ts := by
  ext i a j b; have : urg0 i a j b = rg1 (2*nv) ts i a j b := by simp [urg0, upv_eq, rg1, de]
  --> i a j b : ℕ  ⊢ urg i a j b = rg1 (2 * nv) ts i a j b
  unfold urg urg1; /-> ⊢ (if srg i a j b = 1 then if srg i a j b = 1 then urg0 i a j b else 0 else urg0 i a j b) = rg1 (2 * nv) ts i a j b -/ split_ifs <;> exact this
lemma uG1_eq : uG1 = G1 (2*nv) ts := by ext; rw [uG1, upv_eq]; /-> x✝¹ x✝ : ℕ  ⊢ (if x✝¹ < 12 then if x✝ < 12 then ude x✝¹ x✝ * unrm - uhh x✝ x✝¹ else 0 else if x✝ < 12 then 0 else pv1 (2 * nv) ts (x✝¹ - 12) (x✝ - 12)) = G1 (2 * nv) ts x✝¹ x✝ -/ rfl
lemma uG2_eq : uG2 = G2 (2*nv) ts := by ext; rw [uG2, urg_eq]; /-> x✝³ x✝² x✝¹ x✝ : ℕ  ⊢ (long) -/ rfl
lemma lad_eq (a b c d) : lad ts (2*a) (2*b) (2*c) (2*d)+lad ts (2*a) (2*b+1) (2*c) (2*d+1)+lad ts (2*a+1) (2*b) (2*c+1) (2*d)+lad ts (2*a+1) (2*b+1) (2*c+1) (2*d+1) =
    ∑ i ∈ range 6, ∑ j ∈ range 6, Ta a b i j*Tc c d i j := by
  have : ∑ i ∈ range 6, ∑ j ∈ range 6, Ta a b i j*Tc c d i j = ∑ i ∈ range 6, ∑ j ∈ range 6, Ta b a i j*Tc d c i j := by
    rw [sum_comm]; /-> ⊢ ∑ y ∈ range 6, ∑ x ∈ range 6, Ta a b x y * Tc c d x y = ∑ i ∈ range 6, ∑ j ∈ range 6, Ta b a i j * Tc d c i j -/ exact sum_congr rfl fun i _ => sum_congr rfl fun j _ => by simp only [Ta, Tc, Ts_sw j i]
  apply mul_left_cancel₀ two_ne_zero; rw [two_mul (∑ _ ∈ _, _)]; nth_rw 1 [this]
  --> ⊢ 2 * (… + …) = ∑ i ∈ range 6, ∑ j ∈ range 6, Ta b a i j * Tc d c i j + ∑ x ∈ range 6, ∑ j ∈ range 6, Ta a b x j * Tc c d x j
  simp only [lad, sum2 6, ← sum_add_distrib, mul_sum]
  refine sum_congr rfl fun i _ => sum_congr rfl fun j _ => ?_
  --> i : ℕ;  x✝¹ : i ∈ range 6;  j : ℕ;  x✝ : j ∈ range 6  ⊢ (long)
  simp [ts, Ta, Tc, Nat.mul_add_div]; /-> ⊢ 2 * (2⁻¹ * ((Ts i j a b - Ts i j b a) * (Ts i j c d - Ts i j d c)) + 2⁻¹ * (Ts i j a b * Ts i j c d + Ts i j b a * Ts i j d c) + 2⁻¹ * (Ts i j b a * Ts i j d c + Ts i j a b * Ts i j c d) + 2⁻¹ * ((Ts i j a b - Ts i j b a) * (Ts i j c d - Ts i j d c))) = Ts i j b a * (4 * Ts i j d c - 2 * Ts i j c d) + Ts i j a b * (4 * Ts i j c d - 2 * Ts i j d c) -/ ring
theorem upper (F : Rad.Facts) (T : Tb.Facts) (U : Up.Facts) : curve (tt gu) < Eup := by
  obtain ⟨⟨n0, t0, ok⟩, ⟨r1, r2⟩, en, -⟩ := U
  --> n0 : 0 < NG;  t0 : 0 < tt gu
  --> ok : ∀ p < 6 + nv, uo p / 7 < nm gu (am (uo p % 7)) ∧ ∀ q < 6 + nv, p = q ∨ uo p ≠ uo q
  --> r1 : rok 24 12 13 4 0 1 0 (-1e-6) = 1;  r2 : rok 25 14 12 4 15e-8 (-1) 0 0 = 1
  --> en : 0.99998 * (32 / tt gu + 144e-6 - Eup) * unrm + ue1 + 0.99998 * (ue2 + ue3) / 2 < 0
  by_contra! le
  --> le : Eup ≤ curve (tt gu)  ⊢ False
  have al : AtLeast (mol (tt gu)) Eup := (regular_molecule ..).le_groundEnergy_iff.1 le
  let S : Particles 12 := ⟨fun _ => 1, fun x => 0.99998*(32/tt gu+0.000144-Eup)+∑ i, vu (x i)+∑ i, ∑ j ∈ Iio i, 0.99998*GS 14 ‖x i-x j‖, Pauli 6⟩
  have w : Weight S.potential := by simp only [S]; /-> ⊢ Weight fun x => 0.99998 * (32 / tt gu + 144e-6 - Eup) + ∑ i, vu (x i) + ∑ i, ∑ j < i, 0.99998 * GS 14 ‖x i - x j‖ -/ fun_prop
  have A : AtLeast S 0 := fun ψ hψ hP => by
    --> ψ : (Fin 12 → Space) → ℝ;  hψ : Test ψ;  hP : S.Allowed ψ
    --> ⊢ 0 * ∫ (x : Fin 12 → Space), ψ x ^ 2 ≤ S.energy ψ
    have a := al ψ hψ hP
    --> a : Eup * ∫ (x : Fin 12 → Space), ψ x ^ 2 ≤ (mol (tt gu)).energy ψ
    have w' : Weight (mol (tt gu)).potential := (regular_molecule ..).weight
    rw [mol_en _ hψ.trial] at a; rw [energy_eq w hψ.trial]
    --> a : … ≤ ∑ i, (∫ (x : Config 12), gradSqOf i ψ x) / 2 + ∫ (x : Fin 12 → Space), (mol (tt gu)).potential x * ψ x ^ 2
    --> ⊢ 0 * ∫ (x : Fin 12 → Space), ψ x ^ 2 ≤ ∑ i, (∫ (x : Config 12), gradSqOf i ψ x) / (2 * S.mass i) + ∫ (x : Fin 12 → Space), S.potential x * ψ x ^ 2
    have b : ∫ x, 0.99998*((mol (tt gu)).potential x-Eup)*ψ x^2 ≤ ∫ x, (S.potential x+0.99998*0.00000015*∑ i, ∑ j ∈ Iio i, 1/‖x i-x j‖^2)*ψ x^2 := by
      refine integral_mono_ae (by fun_prop) (by fun_prop) ?_
      --> ⊢ (fun x => …) ≤ᵐ[volume] fun x => …
      filter_upwards [ae_distinct, ae_all_iff.2 (ae_particle (volume.ae_ne 0)), ae_all_iff.2 (ae_particle (volume.ae_ne (cz (tt gu))))] with x h1 h2 h3
      --> x : Fin 12 → Space;  h1 : ∀ (i j : Fin 12), i ≠ j → x i ≠ x j;  h2 : ∀ (i : Fin 12), x i ≠ 0
      --> h3 : ∀ (i : Fin 12), x i ≠ cz (tt gu)
      --> ⊢ 0.99998 * ((mol (tt gu)).potential x - Eup) * ψ x ^ 2 ≤ (S.potential x + 0.99998 * 15e-8 * ∑ i, ∑ j < i, 1 / ‖x i - x j‖ ^ 2) * ψ x ^ 2
      gcongr ?_ * _
      --> ⊢ … ≤ S.potential x + …
      have A := sum_le_sum (s := univ) fun i _ => rok_le F r1 (norm_pos_iff.2 (h2 i)) (norm_nonneg _)
      --> A : ∑ i, -1e-6 ≤ ∑ i, (GS 12 ‖x i‖ - GS 13 ‖x i‖ + XF 4 ‖x i‖ + 0 / ‖x i‖ ^ 2 + 1 / ‖x i‖)
      have C := sum_le_sum (s := univ) fun i _ => rok_le F r1 (norm_sub_pos_iff.2 (h3 i)) (norm_nonneg _)
      --> C : ∑ i, -1e-6 ≤ ∑ i, (GS 12 ‖x i - cz (tt gu)‖ - GS 13 ‖x i - cz (tt gu)‖ + XF 4 ‖x i - cz (tt gu)‖ + 0 / ‖x i - cz (tt gu)‖ ^ 2 + 1 / ‖x i - cz (tt gu)‖)
      have B := sum_le_sum (s := univ) fun i _ => sum_le_sum (s := Iio i) fun j hj => rok_le F r2 (norm_sub_pos_iff.2 (h1 i j (mem_Iio.1 hj).ne')) (norm_nonneg _)
      --> B : ∑ i, ∑ i < i, 0 ≤ ∑ i, ∑ i_1 < i, (GS 14 ‖x i - x i_1‖ - GS 12 ‖x i - x i_1‖ + XF 4 ‖x i - x i_1‖ + 15e-8 / ‖x i - x i_1‖ ^ 2 + -1 / ‖x i - x i_1‖)
      rw [mol_pot t0.le]
      --> ⊢ 0.99998 * (∑ i, ∑ j < i, 1 / ‖x i - x j‖ - ∑ i, (8 / ‖x i‖ + 4 / ‖x i - cz (tt gu)‖) + 32 / tt gu - Eup) ≤ …
      simp [XF, GS12 F, S, vu, sum_add_distrib, div_eq_mul_inv, ← mul_sum] at A B C ⊢; linarith
    have c := sum_le_sum (s := univ) fun i _ => show ∑ j ∈ Iio i, ∫ x, 1/‖x i-x j‖^2*ψ x^2 ≤ 48*∫ x, gradSqOf i ψ x by
      have : 0 ≤ ∫ x, gradSqOf i ψ x := by unfold gradSqOf; positivity
      have l : (i.1:ℝ) ≤ 12 := mod_cast i.2.le
      refine (sum_le_sum fun j hj => hardy_pair hψ (mem_Iio.1 hj).ne').trans ?_
      --> ⊢ ∑ i_1 < i, 4 * ∫ (x : Config 12), gradSqOf i ψ x ≤ 48 * ∫ (x : Config 12), gradSqOf i ψ x
      simp only [sum_const, Fin.card_Iio, nsmul_eq_mul]; /-> ⊢ ↑↑i * (4 * ∫ (x : Config 12), gradSqOf i ψ x) ≤ 48 * ∫ (x : Config 12), gradSqOf i ψ x -/ nlinarith
    --> c : ∑ i, ∑ j < i, ∫ (x : Fin 12 → Space), 1 / ‖x i - x j‖ ^ 2 * ψ x ^ 2 ≤ ∑ i, 48 * ∫ (x : Config 12), gradSqOf i ψ x
    have d : 0 ≤ ∑ i, ∫ x, gradSqOf i ψ x := by unfold gradSqOf; /-> ⊢ 0 ≤ ∑ i, ∫ (x : Config 12), ∑ k, pd (unitOf i k) ψ x ^ 2 -/ positivity
    have m i : S.mass i = 1 := rfl
    clear_value S
    simp only [add_mul, sum_mul, sub_mul, mul_assoc] at b
    --> b : ∫ (x : Fin 12 → Space), 0.99998 * ((mol (tt gu)).potential x * ψ x ^ 2 - Eup * ψ x ^ 2) ≤ ∫ (x : Fin 12 → Space), S.potential x * ψ x ^ 2 + 0.99998 * (15e-8 * ∑ x_1, ∑ i < x_1, 1 / ‖x x_1 - x i‖ ^ 2 * ψ x ^ 2)
    simp (disch := fun_prop) only [integral_add, integral_sub, integral_finsetSum, integral_const_mul] at b
    --> b : 0.99998 * ((∫ (a : Fin 12 → Space), (mol (tt gu)).potential a * ψ a ^ 2) - Eup * ∫ (a : Fin 12 → Space), ψ a ^ 2) ≤ (∫ (a : Fin 12 → Space), S.potential a * ψ a ^ 2) + 0.99998 * (15e-8 * ∑ x, ∑ i < x, ∫ (a : Fin 12 → Space), 1 / ‖a x - a i‖ ^ 2 * ψ a ^ 2)
    simp only [m, ← sum_div, ← mul_sum] at a c ⊢; /-> a : … ≤ (∑ i, ∫ (x : Config 12), gradSqOf i ψ x) / 2 + …;  c : … ≤ 48 * ∑ i, ∫ (x : Config 12), gradSqOf i ψ x  ⊢ 0 * ∫ (x : Fin 12 → Space), ψ x ^ 2 ≤ (∑ i, ∫ (x : Config 12), gradSqOf i ψ x) / (2 * 1) + … -/ linarith
  have E := elements_form (S := S) (v := vu) (c := 0.99998*(32/tt gu+0.000144-Eup)) (w := fun y z => 0.99998*GS 14 ‖y-z‖) (fun _ => rfl) { eq := fun _ => rfl, symm := fun y z => by rw [norm_sub_rev] }
  --> E : Elements (form S) (0.99998 * (32 / tt gu + 144e-6 - Eup)) (form₁ vu) fun ρ σ => ∫ (y : Space) (z : Space), ρ y * σ z * (0.99998 * GS 14 ‖y - z‖)
  have Okk {p} (h : p<12+2*nv) : Ok gu (uo (p/2)) := (ok _ (by omega)).1
  have O : CI.SpinOrbitals (12+2*nv) (· % 2) fun p => (fo gu (uo (p/2))).1 := ⟨fun _ _ => TS_trial _, fun p hp q hq h => by
    --> p : ℕ;  hp : p < 12 + 2 * nv;  q : ℕ;  hq : q < 12 + 2 * nv;  h : p % 2 = q % 2
    --> ⊢ ∫ (y : Space), ↑(fo gu (uo (p / 2))) y * ↑(fo gu (uo (q / 2))) y = if p = q then 1 else 0
    rw [fo_orth T (by unfold gu; omega : gu<NG) F (Okk hp) (Okk hq)]
    --> ⊢ (if uo (p / 2) = uo (q / 2) then 1 else 0) = if p = q then 1 else 0
    exact if_congr ⟨fun e => by have := (ok (p/2) (by omega)).2 (q/2) (by omega); omega, fun e => by rw [e]⟩ rfl rfl⟩
  have M := Psi_mem (2*nv) ts fun i j a b h => by by_contra n; rw [not_or] at n; simp only [ts, n, if_false, sub_self] at h; /-> i j a b : ℕ;  n : ¬(i % 2 = a % 2 ∧ j % 2 = b % 2) ∧ ¬(i % 2 = b % 2 ∧ j % 2 = a % 2);  h : 0 ≠ 0 -/ exact h rfl
  --> M : Psi (2 * nv) ts ∈ sector (12 + 2 * nv) (fun x => x % 2) 6 6
  have Z := A.admits w ((smoothable_pauli 6).admits (trial_wave (N := 12) (up := 6) (v := Psi (2*nv) ts) O) pauli_wave)
  --> Z : 0 * ∫ (x : Config 12), wave 12 6 (12 + 2 * nv) (fun x => x % 2) (fun p => ↑(fo gu (uo (p / 2)))) (Psi (2 * nv) ts) x ^ 2 ≤ S.energy (wave 12 6 (12 + 2 * nv) (fun x => x % 2) (fun p => ↑(fo gu (uo (p / 2)))) (Psi (2 * nv) ts))
  rw [← form_self, element_wave E O (down := 6) rfl M M, zero_mul] at Z
  --> Z : 0 ≤ element (12 + 2 * nv) (fun x => x % 2) (0.99998 * (32 / tt gu + 144e-6 - Eup)) (fun p q => form₁ vu ↑(fo gu (uo (p / 2))) ↑(fo gu (uo (q / 2)))) (fun p q r s => ∫ (y : Space) (z : Space), (↑(fo gu (uo (p / 2))) * ↑(fo gu (uo (q / 2)))) y * (↑(fo gu (uo (r / 2))) * ↑(fo gu (uo (s / 2)))) z * (0.99998 * GS 14 ‖y - z‖)) (Psi (2 * nv) ts) (Psi (2 * nv) ts)
  obtain ⟨d0, d1, d2⟩ := rdms (2*nv) ts (fun i j a b => by simp only [ts, Ts_sw (j/2) (i/2), and_comm (a := j%2=_)]; ring) fun i j a b => by simp only [ts]; /-> i j a b : ℕ  ⊢ ((if i % 2 = a % 2 ∧ j % 2 = b % 2 then Ts (i / 2) (j / 2) (a / 2) (b / 2) else 0) - if i % 2 = b % 2 ∧ j % 2 = a % 2 then Ts (i / 2) (j / 2) (b / 2) (a / 2) else 0) = -((if i % 2 = b % 2 ∧ j % 2 = a % 2 then Ts (i / 2) (j / 2) (b / 2) (a / 2) else 0) - if i % 2 = a % 2 ∧ j % 2 = b % 2 then Ts (i / 2) (j / 2) (a / 2) (b / 2) else 0) -/ ring
  --> d0 : ((dot (12 + 2 * nv)) (Psi (2 * nv) ts)) (Psi (2 * nv) ts) = nrm (2 * nv) ts
  --> d1 : ∀ p < 12 + 2 * nv, ∀ q < 12 + 2 * nv, ((dot (12 + 2 * nv)) ((ann p) (Psi (2 * nv) ts))) ((ann q) (Psi (2 * nv) ts)) = G1 (2 * nv) ts p q
  --> d2 : ∀ p < 12 + 2 * nv, ∀ r < 12 + 2 * nv, ∀ q < 12 + 2 * nv, ∀ s < 12 + 2 * nv, ((dot (12 + 2 * nv)) ((ann r) ((ann p) (Psi (2 * nv) ts)))) ((ann s) ((ann q) (Psi (2 * nv) ts))) = G2 (2 * nv) ts p r q s + if p < 12 then 0 else if q < 12 then 0 else if r < 12 then 0 else if s < 12 then 0 else lad ts (p - 12) (r - 12) (q - 12) (s - 12)
  refine en.not_ge (Z.trans_eq ?_)
  rw [element, d0]; refine congrArg₂ _ (congrArg₂ _ rfl ?_) (congrArg (·/2) ?_)
  --> ⊢ ∑ p ∈ range (12 + 2 * nv), ∑ q ∈ range (12 + 2 * nv), (if p % 2 = q % 2 then form₁ vu ↑(fo gu (uo (p / 2))) ↑(fo gu (uo (q / 2))) else 0) * ((dot (12 + 2 * nv)) ((ann p) (Psi (2 * nv) ts))) ((ann q) (Psi (2 * nv) ts)) = ue1
  · refine sum_congr rfl fun p hp => sum_congr rfl fun q hq => ?_
    --> p : ℕ;  hp : p ∈ range (12 + 2 * nv);  q : ℕ;  hq : q ∈ range (12 + 2 * nv)
    --> ⊢ … = if p % 2 = q % 2 ∧ uo (p / 2) % 7 = uo (q / 2) % 7 then hu (uo (p / 2)) (uo (q / 2)) * uG1 p q else 0
    rw [d1 p (mem_range.1 hp) q (mem_range.1 hq), hu_eq F, uG1_eq]; /-> ⊢ (if p % 2 = q % 2 then if uo (p / 2) % 7 = uo (q / 2) % 7 then hu (uo (p / 2)) (uo (q / 2)) else 0 else 0) * G1 (2 * nv) ts p q = if … then hu (uo (p / 2)) (uo (q / 2)) * G1 (2 * nv) ts p q else 0 -/ simp only [ite_and, ite_mul, zero_mul]
  let G p q r s : ℝ := if p%2=q%2 ∧ r%2=s%2 then gint (uo (p/2)) (uo (q/2)) (uo (r/2)) (uo (s/2)) else 0
  have e3 : ue3 = ∑ p ∈ range (12+2*nv), ∑ q ∈ range (12+2*nv), ∑ r ∈ range (12+2*nv), ∑ s ∈ range (12+2*nv),
      G p q r s*if p<12 then 0 else if q<12 then 0 else if r<12 then 0 else if s<12 then 0 else lad ts (p-12) (r-12) (q-12) (s-12) := by
    have k (f : ℕ → ℝ) : ∑ p ∈ range (12+2*nv), (if p<12 then 0 else f p) = ∑ p ∈ range (2*nv), f (12+p) := by
      rw [sum_range_add, sum_eq_zero fun p h => if_pos (mem_range.1 h)]; /-> ⊢ (0 + ∑ x ∈ range (2 * nv), if 12 + x < 12 then 0 else f (12 + x)) = ∑ p ∈ range (2 * nv), f (12 + p) -/ simp
    simp only [mul_ite, mul_zero, sum_ite_irrel, sum_const_zero, k]; simp only [sum2, ← sum_add_distrib, ue3, ← lad_eq]
    refine sum_congr rfl fun a _ => sum_congr rfl fun c _ => sum_congr rfl fun b _ => sum_congr rfl fun d _ => ?_
    --> a : ℕ;  x✝³ : a ∈ range nv;  c : ℕ;  x✝² : c ∈ range nv;  b : ℕ;  x✝¹ : b ∈ range nv;  d : ℕ
    --> x✝ : d ∈ range nv  ⊢ (long)
    have m a : (12+2*a)%2=0 ∧ (12+(2*a+1))%2=1 ∧ (12+2*a)/2=6+a ∧ (12+(2*a+1))/2=6+a := by omega
    simp only [G, m, Nat.add_sub_cancel_left]; norm_num
    split_ifs with h
    --> h : sel (uo (6 + a)) (uo (6 + c)) (uo (6 + b)) (uo (6 + d)) = 1  ⊢ (long)
    · ring
    --> h : ¬sel (uo (6 + a)) (uo (6 + c)) (uo (6 + b)) (uo (6 + d)) = 1  ⊢ (long)
    · simp [sel0 h]
  have e2 : ue2 = ∑ p ∈ range (12+2*nv), ∑ q ∈ range (12+2*nv), ∑ r ∈ range (12+2*nv), ∑ s ∈ range (12+2*nv), G p q r s*G2 (2*nv) ts p r q s := by
    refine sum_congr rfl fun p _ => sum_congr rfl fun q _ => sum_congr rfl fun r _ => ?_
    --> p : ℕ;  x✝² : p ∈ range (12 + 2 * nv);  q : ℕ;  x✝¹ : q ∈ range (12 + 2 * nv);  r : ℕ
    --> x✝ : r ∈ range (12 + 2 * nv)
    --> ⊢ (if p < 12 ∨ q < 12 ∨ r < 12 then ∑ s ∈ range (12 + 2 * nv), if p % 2 = q % 2 ∧ r % 2 = s % 2 ∧ sel (uo (p / 2)) (uo (q / 2)) (uo (r / 2)) (uo (s / 2)) = 1 then gint (uo (p / 2)) (uo (q / 2)) (uo (r / 2)) (uo (s / 2)) * uG2 p r q s else 0 else 0) = …
    split_ifs with h
    --> h : p < 12 ∨ q < 12 ∨ r < 12  ⊢ (∑ s ∈ range (12 + 2 * nv), …) = …
    · refine sum_congr rfl fun s _ => ?_
      --> s : ℕ;  x✝ : s ∈ range (12 + 2 * nv)  ⊢ (if … then … else 0) = G p q r s * G2 (2 * nv) ts p r q s
      by_cases k : sel (uo (p/2)) (uo (q/2)) (uo (r/2)) (uo (s/2)) = 1
      --> k : sel (uo (p / 2)) (uo (q / 2)) (uo (r / 2)) (uo (s / 2)) = 1
      · simp [G, k, uG2_eq]
      --> k : ¬sel (uo (p / 2)) (uo (q / 2)) (uo (r / 2)) (uo (s / 2)) = 1
      · simp [G, sel0 k]
    --> h : ¬(p < 12 ∨ q < 12 ∨ r < 12)  ⊢ 0 = ∑ s ∈ range (12 + 2 * nv), G p q r s * G2 (2 * nv) ts p r q s
    · simp only [not_or] at h; /-> h : ¬p < 12 ∧ ¬q < 12 ∧ ¬r < 12 -/ simp [G2, h]
  rw [e2, e3]; simp only [← sum_add_distrib, mul_sum]
  refine sum_congr rfl fun p hp => sum_congr rfl fun q hq => sum_congr rfl fun r hr => sum_congr rfl fun s hs => ?_
  --> p : ℕ;  hp : p ∈ range (12 + 2 * nv);  q : ℕ;  hq : q ∈ range (12 + 2 * nv);  r : ℕ
  --> hr : r ∈ range (12 + 2 * nv);  s : ℕ;  hs : s ∈ range (12 + 2 * nv)  ⊢ (long)
  rw [mem_range] at hp hq hr hs
  --> hp : p < 12 + 2 * nv;  hq : q < 12 + 2 * nv;  hr : r < 12 + 2 * nv;  hs : s < 12 + 2 * nv  ⊢ (long)
  rw [d2 p hp r hr q hq s hs, gint_eq T n0 (Okk hp) (Okk hq) (Okk hr) (Okk hs), ← mul_add, ← mul_assoc]; simp only [G, mul_ite, mul_zero]
end B
end
end

-- Module Main
def Main.Facts : Prop :=
  (((4 : ℕ) < (Numerics.«NG»)) ∧ ((∀ «g» : ℕ, «g» < ((Numerics.«NG») - (3 : ℕ)) → (((Numerics.«pot» «g» (0 : ℕ)) = (0 : ℕ)) ∧ (((Numerics.«pot» «g» (1 : ℕ)) = (1 : ℕ)) ∧ (((0 : ℝ) < (Numerics.«tt» «g»)) ∧ ((Numerics.«Elo») ≤ (Numerics.«EE» «g»)))))) ∧ (((0 : ℝ) ≤ … (the rest restates the numerics in Lean)
theorem Facts.Rad (h : _root_.Facts) : Rad.Facts :=
  ⟨h.1, h.2.1, h.2.2.1, h.2.2.2.1, h.2.2.2.2.1, trivial⟩
theorem Facts.Glob (h : _root_.Facts) : Glob.Facts :=
  ⟨h.2.2.2.2.2.1, h.2.2.2.2.2.2.1, h.2.2.2.2.2.2.2.1, h.2.2.2.2.2.2.2.2.1, trivial⟩
theorem Facts.Tb (h : _root_.Facts) : Tb.Facts :=
  ⟨h.2.2.2.2.2.2.2.2.2.1, h.2.2.2.2.2.2.2.2.2.2.1, trivial⟩
theorem Facts.Lo2 (h : _root_.Facts) : Lo2.Facts :=
  ⟨h.2.2.2.2.2.2.2.2.2.2.2.1, h.2.2.2.2.2.2.2.2.2.2.2.2.1, trivial⟩
theorem Facts.Lo1 (h : _root_.Facts) : Lo1.Facts := …  -- left out, as it's much like another proof
theorem Facts.Up (h : _root_.Facts) : Up.Facts := …  -- left out, as it's much like another proof
theorem Facts.Main (h : _root_.Facts) : Main.Facts := …  -- left out, as it's much like another proof
section
open B Numerics in
theorem lower_all (h : Facts) {t : ℝ} (ht : 0<t) : Elo ≤ curve t := by
  obtain ⟨⟨n, a, e0, big⟩, ch, ⟨p1, p2, p3, p4, fr⟩, -⟩ := h.Main
  --> n : 4 < NG;  a : ∀ g < NG - 3, pot g 0 = 0 ∧ pot g 1 = 1 ∧ 0 < tt g ∧ Elo ≤ EE g;  e0 : 0 ≤ EE 0
  --> big : cst 6 ≤ tt (NG - 4)
  --> ch : ∀ g < NG - 4, tt g < tt (g + 1) ∧ -Elo * (tt (g + 1) - tt g) ^ 2 ≤ (tt g * √(EE g - Elo) + tt (g + 1) * √(EE (g + 1) - Elo)) ^ 2
  --> p1 : pot (NG - 3) 0 = 2;  p2 : pot (NG - 3) 1 = 4;  p3 : pot (NG - 2) 0 = 3;  p4 : pot (NG - 2) 1 = 4
  --> fr : Elo ≤ e00 - 4e-3 - 12 * (ka 2 + ka 4 - 39e-4) - cc0 (NG - 3) - cc0 (NG - 2)
  have L g (hg : g<NG-3) : Low (tt g) (EE g) := (cert h.Rad h.Lo1 (by omega : g<NG-1) h.Tb h.Lo2 (a g hg).1 (a g hg).2.1 (by omega) (by omega) (by norm_num [th])).low h.Rad (a g hg).2.2.1.le
  rcases le_total t (tt 0) with s | s
  --> s : t ≤ tt 0
  · exact ((L 0 (by omega)).small ht s e0 (by norm_num [Elo])).curve
  --> s : tt 0 ≤ t
  rcases le_total t (tt (NG-4)) with b | b
  --> b : t ≤ tt (NG - 4)
  · obtain ⟨g, hg, x, y⟩ := QM.exists_mesh_cell tt (m := NG-4) (by omega) ⟨s, b⟩
    --> g : ℕ;  hg : g < NG - 4;  x : tt g ≤ t;  y : t ≤ tt (g + 1)
    exact ((L g (by omega)).chord (L (g+1) (by omega)) (a g (by omega)).2.2.1 x y (ch g hg).1 (a g (by omega)).2.2.2 (a _ (by omega)).2.2.2 (ch g hg).2).curve
  --> b : tt (NG - 4) ≤ t
  have c1 := cert h.Rad h.Lo1 (by omega : NG-3<NG-1) h.Tb h.Lo2 p1 p2 (by omega) (by omega) (by norm_num [th])
  --> c1 : Cert (VV (ka 2 + ka 4) (2 * 2) (2 * 4) (tt (NG - 3))) (cc0 (NG - 3))
  have c2 := cert h.Rad h.Lo1 (by omega : NG-2<NG-1) h.Tb h.Lo2 p3 p4 (by omega) (by omega) (by norm_num [th])
  --> c2 : Cert (VV (ka 3 + ka 4) (2 * 3) (2 * 4) (tt (NG - 2))) (cc0 (NG - 2))
  rw [h.Glob.2.2.2.1.2.2] at c2
  --> c2 : Cert (VV (ka 2 + ka 4) (2 * 3) (2 * 4) (tt (NG - 2))) (cc0 (NG - 2))
  exact fr.trans (far h.Rad h.Glob (big.trans b) c1 c2).curve

theorem main : Facts → Claim (-91.07673) ∧ ¬Claim (-89.81716) := fun h =>
  have l : ∀ x ∈ curve '' Set.Ioi 0, Numerics.Elo ≤ x := by rintro _ ⟨t, ht, rfl⟩; /-> t : ℝ;  ht : t ∈ Set.Ioi 0  ⊢ Numerics.Elo ≤ curve t -/ exact lower_all h ht
  ⟨le_csInf ⟨_, 1, Set.mem_Ioi.2 one_pos, rfl⟩ l, ((csInf_le ⟨_, l⟩ ⟨_, h.Up.1.2.1, rfl⟩).trans_lt (B.upper h.Rad h.Tb h.Up)).not_ge⟩
end
```
